# NH⁵⁺: excitation energy: bounds proved in Lean

## Problem

I want rigorous lower and upper bounds on an excitation energy, in hartree, of NH⁵⁺ with its nuclei 1.4 bohr apart. It is the lowest energy among states with the symmetry ²Σ⁻ (total spin 1/2, orbital angular momentum 0 about the axis, odd under reflection in a plane that contains the axis), minus the lowest among states with the symmetry ²Σ⁺ (total spin 1/2, orbital angular momentum 0 about the axis, even under reflection in a plane that contains the axis). The Hamiltonian is the nonrelativistic Coulomb one, with fixed point nuclei, and the energy includes their repulsion. The Lean file below gives their positions in bohr.

## Result

The exact value is between 16.136264 and 16.177141. The bounds differ by 0.25% of the upper one.

## The claim in Lean 4

```lean
import Mathlib

open MeasureTheory

abbrev Space := EuclideanSpace ℝ (Fin 3)

/-- `N` quantum particles: their masses, their potential energy, and a condition on their wave function. -/
structure Particles (N : ℕ) where
  mass : Fin N → ℝ
  potential : (Fin N → Space) → ℝ
  Allowed : ((Fin N → Space) → ℝ) → Prop

def Particles.IsState {N : ℕ} (S : Particles N) (ψ : (Fin N → Space) → ℝ) : Prop :=
  ContDiff ℝ (⊤ : ℕ∞) ψ ∧ HasCompactSupport ψ ∧ S.Allowed ψ ∧ ∫ x, ψ x ^ 2 = 1

noncomputable def kinetic {N : ℕ} (mass : Fin N → ℝ) (ψ : (Fin N → Space) → ℝ)
    (x : Fin N → Space) : ℝ :=
  ∑ i, ∑ k, fderiv ℝ ψ x (Pi.single i (EuclideanSpace.single k 1)) ^ 2 / (2 * mass i)

noncomputable def Particles.energy {N : ℕ} (S : Particles N) (ψ : (Fin N → Space) → ℝ) : ℝ :=
  ∫ x, (kinetic S.mass ψ x + S.potential x * ψ x ^ 2)

noncomputable def Particles.groundEnergy {N : ℕ} (S : Particles N) : ℝ :=
  sInf (S.energy '' {ψ | S.IsState ψ})

/-- The Pauli principle for electrons, of which the first `up` have spin up and the rest spin down. -/
def Pauli {N : ℕ} (up : ℕ) (ψ : (Fin N → Space) → ℝ) : Prop :=
  ∀ i j : Fin N, i ≠ j → (i.val < up ↔ j.val < up) → ∀ x, ψ (x ∘ Equiv.swap i j) = -ψ x

/-- The Coulomb energy of electrons at `x`, among nuclei given as (charge, position). -/
noncomputable def coulomb {N : ℕ} (nuclei : List (ℝ × Space)) (x : Fin N → Space) : ℝ :=
  ∑ i, ((∑ j ∈ Finset.Iio i, 1 / ‖x i - x j‖) - (nuclei.map fun n => n.1 / ‖x i - n.2‖).sum)

/-- The Coulomb repulsion of the nuclei, with each pair counted once. -/
noncomputable def nuclearRepulsion : List (ℝ × Space) → ℝ
  | [] => 0
  | n :: rest => (rest.map fun m => n.1 * m.1 / ‖n.2 - m.2‖).sum + nuclearRepulsion rest

/-- `N` electrons, `up` of them with spin up, among fixed nuclei. -/
noncomputable def molecule (N up : ℕ) (nuclei : List (ℝ × Space)) : Particles N where
  mass _ := 1
  potential x := coulomb nuclei x + nuclearRepulsion nuclei
  Allowed := Pauli up

/-- The same particles, with a further condition on their wave function. -/
def Particles.restrict {N : ℕ} (S : Particles N) (P : ((Fin N → Space) → ℝ) → Prop) : Particles N :=
  { S with Allowed := fun ψ => S.Allowed ψ ∧ P ψ }

/-- The same particles, with `V` added to their potential energy. -/
def Particles.perturb {N : ℕ} (S : Particles N) (V : (Fin N → Space) → ℝ) : Particles N :=
  { S with potential := fun x => S.potential x + V x }

/-- The energy levels, by the min-max principle. They are counted from 0, with multiplicity. -/
noncomputable def Particles.level {N : ℕ} (S : Particles N) (k : ℕ) : ℝ :=
  sInf {E | ∃ ψ : Fin (k + 1) → (Fin N → Space) → ℝ, ∀ c : Fin (k + 1) → ℝ, ∑ a, c a ^ 2 = 1 →
    S.IsState (∑ a, c a • ψ a) ∧ S.energy (∑ a, c a • ψ a) ≤ E}

noncomputable def mean {N : ℕ} (f ψ : (Fin N → Space) → ℝ) : ℝ :=
  ∫ x, f x * ψ x ^ 2

/-- The value of `A` in the ground state, or its least value if there are several: the lower limit of
`A ψ` as the energy of `ψ` tends to the lowest. -/
noncomputable def Particles.groundValue {N : ℕ} (S : Particles N) (A : ((Fin N → Space) → ℝ) → ℝ) : ℝ :=
  sSup {a | ∃ ε > 0, ∀ ψ, S.IsState ψ → S.energy ψ ≤ S.groundEnergy + ε → a ≤ A ψ}

/-- Fock's condition that the spin can't be raised. With `Pauli up`, it makes the total spin exactly `up - N / 2`. -/
def PureSpin {N : ℕ} (up : ℕ) (ψ : (Fin N → Space) → ℝ) : Prop :=
  ∀ j : Fin N, up ≤ j.val → ∀ x, ψ x = ∑ i : Fin N with i.val < up, ψ (x ∘ Equiv.swap i j)

/-- Applying `g` to all the positions at once multiplies `ψ` by `s`. -/
def HasSign {N : ℕ} (g : Space → Space) (s : ℝ) (ψ : (Fin N → Space) → ℝ) : Prop :=
  ∀ x, ψ (g ∘ x) = s * ψ x

noncomputable def rotateAboutZ (θ : ℝ) (r : Space) : Space :=
  !₂[Real.cos θ * r 0 - Real.sin θ * r 1, Real.sin θ * r 0 + Real.cos θ * r 1, r 2]

/-- `ψ` combines only the total orbital angular momenta `m` and `-m` about the z axis. -/
def HasAxialMomentum {N : ℕ} (m : ℕ) (ψ : (Fin N → Space) → ℝ) : Prop :=
  ∀ θ x, ψ (rotateAboutZ θ ∘ x) + ψ (rotateAboutZ (-θ) ∘ x) = 2 * Real.cos (m * θ) * ψ x

noncomputable def nuclei : List (ℝ × Space) :=
  [(7, !₂[0, 0, -0.175]), (1, !₂[0, 0, 1.225])]

noncomputable def reference : Particles 3 :=
  (molecule 3 2 nuclei).restrict fun ψ =>
    PureSpin 2 ψ ∧
    HasAxialMomentum 0 ψ ∧
    HasSign (fun r => !₂[r 0, -r 1, r 2]) 1 ψ

noncomputable def states : Particles 3 :=
  (molecule 3 2 nuclei).restrict fun ψ =>
    PureSpin 2 ψ ∧
    HasAxialMomentum 0 ψ ∧
    HasSign (fun r => !₂[r 0, -r 1, r 2]) (-1) ψ

noncomputable def quantity : ℝ :=
  states.groundEnergy - reference.groundEnergy

def Claim (bound : ℝ) : Prop :=
  bound ≤ quantity
```

## Numerical facts

These assertions were checked in ball arithmetic. The proof assumes them, as the proposition `Facts` about exact real numbers, with their definitions in the namespace `Numerics`. A body of `...` stands for an array in the certificate.

```python
bits = 312
def dim(i: Nat) -> Nat: ...
def ex(c: Nat) -> Real: ...
def cl(i: Nat) -> Nat: ...
def off(i: Nat, x: Nat) -> Real: ...
def nuc(i: Nat) -> Nat: ...
def n1(a: Nat) -> Nat: ...
def i1(a: Nat, t: Nat) -> Nat: ...
def c1p(a: Nat, t: Nat, r: Nat) -> Real: ...
def n2(a: Nat) -> Nat: ...
def i2(a: Nat, t: Nat) -> Nat: ...
def c2(a: Nat, t: Nat) -> Real: ...
def dd(k: Nat) -> Real: ...
def gn(u: Nat) -> Nat: ...
def go(u: Nat) -> Nat: ...
def gs(u: Nat) -> Real: ...
def gc(g: Nat) -> Real: ...
def gA(g: Nat, f: Nat) -> Real: ...
def gX(g: Nat) -> Real: ...
def gb(g: Nat, f: Nat, x: Nat) -> Real: ...
def ni(s: Nat) -> Nat: ...
def nv(s: Nat) -> Nat: ...
def iu(s: Nat, a: Nat) -> Nat: ...
def ik(s: Nat, a: Nat) -> Nat: ...
def lw(s: Nat, v: Nat, p: Nat) -> Nat: ...
def TT(s: Nat, p: Nat, a: Nat, v: Nat) -> Real: ...
def sig(s: Nat, k: Nat) -> Real: ...
def sQ(s: Nat) -> Real: ...
def EL(s: Nat) -> Real: ...
def thr(s: Nat) -> Real: ...
def tau(s: Nat) -> Real: ...
def un(s: Nat) -> Nat: ...
def uA(s: Nat, n: Nat, i: Nat, j: Nat) -> Real: ...
def ub(s: Nat, n: Nat, i: Nat) -> Real: ...
def uu(s: Nat, n: Nat, f: Nat, i: Nat) -> Real: ...
def uc(s: Nat, n: Nat) -> Real: ...
def EU(s: Nat) -> Real: ...
def pos(C: Nat, x: Nat) -> Real:
    return (-0.175 if C == 0 else 1.225) if x == 2 else 0
def ZZ(C: Nat) -> Real:
    return 7 if C == 0 else 1
#BASIS
M = dim(0)
NP = dim(1)
NH = dim(2)
NC = dim(3)
NG = dim(4)
NU = dim(5)
@table(NC)
def ea(c: Nat) -> Real:
    return max(ex(c), 0.001)
def al(i: Nat) -> Real:
    return ea(cl(i))
@table(NP, 3)
def ctr(i: Nat, x: Nat) -> Real:
    return pos(nuc(i), x) + off(i, x)
@table(NH, 135)
def c1(a: Nat, t: Nat) -> Real:
    return c1p(a, t, 0) + c1p(a, t, 1) + c1p(a, t, 2) + c1p(a, t, 3)
assert all(n2(k) == 1 and i2(k, 0) == k for k in range(5))
assert all(off(i1(k, t), 0) == 0 for k in range(3) for t in range(n1(k)))
assert all(off(i1(k, t), 1) == 0 for k in range(4) for t in range(n1(k)))
assert n1(4) == n1(3) and c2(4, 0) == c2(3, 0) and dd(4) == dd(3)
assert all(c1(4, t) == c1(3, t) and cl(i1(4, t)) == cl(i1(3, t)) and nuc(i1(4, t)) == nuc(i1(3, t)) and off(i1(4, t), 0) == off(i1(3, t), 1) and off(i1(4, t), 1) == off(i1(3, t), 0) and off(i1(4, t), 2) == off(i1(3, t), 2) for t in range(n1(3)))
ee = -(49 / (72 * 0.78125) + 1 / (18 * 0.21875) + 0.9)
#ONE
def aa(C: Nat) -> Real:
    return 0.78125 if C == 0 else 0.21875
def cc(C: Nat) -> Real:
    return 49 / (72 * 0.78125) if C == 0 else 1 / (18 * 0.21875)
def ss(C: Nat) -> Real:
    return 0.75 if C == 0 else 0.15
# K=0: <g,g'>; K=1: <g,q g'>; K=2: <q g,q g'>
@table(2, 3, NP, NP)
def T0(C: Nat, K: Nat, i: Nat, j: Nat) -> Real:
    a = al(i)
    b = al(j)
    p = a + b
    R = sum((ctr(i, x) - ctr(j, x)) ** 2 for x in range(3))
    S = sqrt(pi / p) ** 3 * exp(-(a * b / p * R))
    @table(3)
    def m(x: Nat) -> Real:
        return (a * ctr(i, x) + b * ctr(j, x)) / p
    r = sum((m(x) - pos(C, x)) ** 2 for x in range(3))
    def u(l: Nat) -> Real:
        return 3 * aa(C) * al(l) + cc(C)
    def v(l: Nat) -> Real:
        return -2 * aa(C) * al(l) ** 2
    def m2(l: Nat) -> Real:
        return 3 / (2 * p) + sum((m(x) - ctr(l, x)) ** 2 for x in range(3))
    def co(p0: Real, p1: Real, p2: Real) -> Real:
        return 2 * sqrt(p / pi) * (p0 * boys(0, p * r) + p1 * boys(1, p * r) + p2 * boys(2, p * r))
    def m1(l: Nat) -> Real:
        return -3 / (2 * p) - 2 * sum((m(x) - ctr(l, x)) * (m(x) - pos(C, x)) for x in range(3))
    return S * (1 if K == 0 else (u(j) + v(j) * m2(j) - ZZ(C) * (2 * sqrt(p / pi) * boys(0, p * r)) if K == 1 else (u(i) + v(i) * m2(i)) * (u(j) + v(j) * m2(j)) + v(i) * v(j) * (3 / (2 * p ** 2) + 2 / p * sum((m(x) - ctr(i, x)) * (m(x) - ctr(j, x)) for x in range(3))) - ZZ(C) * co(u(i) + v(i) * m2(i) + u(j) + v(j) * m2(j), v(i) * m1(i) + v(j) * m1(j), (v(i) + v(j)) * r) + ZZ(C) ** 2 * (2 * p * exp(-(p * r)) * boys(0, -(p * r)))))
@table(2, 3, NP, NH)
def T1(C: Nat, K: Nat, i: Nat, b: Nat) -> Real:
    return sum(c1(b, t) * T0(C, K, i, i1(b, t)) for t in range(n1(b)))
@table(2, 3, NH, NH)
def T2(C: Nat, K: Nat, a: Nat, b: Nat) -> Real:
    return sum(c1(a, t) * T1(C, K, i1(a, t), b) for t in range(n1(a)))
def T3(C: Nat, K: Nat, a: Nat, l: Nat) -> Real:
    return sum(c2(l, t) * T2(C, K, a, i2(l, t)) for t in range(n2(l)))
def wi(C: Nat, a: Nat) -> Nat:
    return M + C * (M + 60) + a
@table(2, 3, NH, M + 60)
def T4(C: Nat, K: Nat, a: Nat, l: Nat) -> Real:
    return T3(C, K, a, l if K == 0 else wi(C, l))
def T5(C: Nat, K: Nat, k: Nat, l: Nat) -> Real:
    return sum(c2(k, t) * T4(C, K, i2(k, t), l) for t in range(n2(k)))
@table(2, M + 60, M)
def BB(C: Nat, a: Nat, k: Nat) -> Real:
    return T5(C, 1, k, a)
assert psd(M, lambda i, j: (1 if i == j else 0) - T5(0, 0, i, j))
assert psd(55, lambda i, j: -T5(0, 1, wi(0, M + i), M + j) - (0.5 if i == j else 0))
assert psd(5, lambda i, j: -T5(1, 1, wi(1, M + 55 + i), M + 55 + j) - (0.5 if i == j else 0))
@table(2, M + 60, M + 60)
def OB(C: Nat, a: Nat, b: Nat) -> Real:
    return (2 * BB(C, b, a) if a < M else 0) - T5(C, 1, wi(C, a), b) - (T5(C, 2, wi(C, a), b) - sum(BB(C, a, k) * BB(C, b, k) for k in range(M))) / ss(C)
assert psd(M + 60, lambda a, b: OB(0, a, b) + OB(1, a, b) + ((0.9 + ee - dd(a) if a < M else 0) if a == b else 0))
#TWO
assert all(0 < gA(go(u) + t, 0) and gX(go(u) + t) ** 2 < gA(go(u) + t, 0) * gA(go(u) + t, 1) for u in range(NU) for t in range(gn(u)))
@table(NC, 2, NG)
def hA(c: Nat, f: Nat, g: Nat) -> Real:
    return gA(g, f) + ea(c)
@table(NC, NC, NG)
def hD(c: Nat, e: Nat, g: Nat) -> Real:
    return 1 / (hA(c, 0, g) * hA(e, 1, g) - gX(g) ** 2)
@table(NC, NC, NG)
def hZ(c: Nat, e: Nat, g: Nat) -> Real:
    return gc(g) * (pi * sqrt(hD(c, e, g))) ** 3
@table(NP, 2, NG, 3)
def hb(i: Nat, f: Nat, g: Nat, x: Nat) -> Real:
    return gb(g, f, x) + al(i) * ctr(i, x)
@table(NP, 2, NG)
def hn(i: Nat, f: Nat, g: Nat) -> Real:
    return sum(hb(i, f, g, x) ** 2 for x in range(3))
@table(NP)
def he(i: Nat) -> Real:
    return exp(-(al(i) * sum(ctr(i, x) ** 2 for x in range(3))))
def hh(g: Nat, i: Nat, j: Nat) -> Real:
    return hZ(cl(i), cl(j), g) * exp(hD(cl(i), cl(j), g) * (hA(cl(j), 1, g) * hn(i, 0, g) + hA(cl(i), 0, g) * hn(j, 1, g) - 2 * gX(g) * sum(hb(i, 0, g, x) * hb(j, 1, g, x) for x in range(3))))
@table(NP, NP, NU)
def H0(i: Nat, j: Nat, u: Nat) -> Real:
    return he(i) * he(j) * sum(hh(go(u) + t, i, j) for t in range(gn(u)))
@table(NP, NH, NU)
def H1(i: Nat, b: Nat, u: Nat) -> Real:
    return sum(c1(b, t) * H0(i, i1(b, t), u) for t in range(n1(b)))
@table(NH, NH, NU)
def H2(a: Nat, b: Nat, u: Nat) -> Real:
    return sum(c1(a, t) * H1(i1(a, t), b, u) for t in range(n1(a)))
@table(NH, M, NU)
def H3(a: Nat, l: Nat, u: Nat) -> Real:
    return sum(c2(l, t) * H2(a, i2(l, t), u) for t in range(n2(l)))
@table(M, M, NU)
def H4(k: Nat, l: Nat, u: Nat) -> Real:
    return sum(c2(k, t) * H3(i2(k, t), l, u) for t in range(n2(k)))
@table(NU, M, M)
def ga(u: Nat, k: Nat, l: Nat) -> Real:
    return H4(k, l, u) + gs(u) * H4(l, k, u)
# K=0: overlap; K=1: r12
def G0(K: Nat, g: Nat, f: Nat, h: Nat, e: Nat) -> Real:
    A = gA(g, f) + gA(h, e)
    B = gA(g, 1 - f) + gA(h, 1 - e)
    X = gX(g) + gX(h)
    D = 1 / (A * B - X ** 2)
    def p(x: Nat) -> Real:
        return gb(g, f, x) + gb(h, e, x)
    def q(x: Nat) -> Real:
        return gb(g, 1 - f, x) + gb(h, 1 - e, x)
    s = (A + B + 2 * X) * D
    r = sum((D * ((B + X) * p(x) - (A + X) * q(x))) ** 2 for x in range(3))
    return (pi * sqrt(D)) ** 3 * exp(D * sum(B * p(x) ** 2 + A * q(x) ** 2 - 2 * X * p(x) * q(x) for x in range(3))) * (1 if K == 0 else 2 * sqrt(1 / s / pi) * ((3 * s / 2 + r) * boys(0, r / s) - (3 * s / 2 + 2 * r) * boys(1, r / s) + r * boys(2, r / s)))
@table(2, NU, NU)
def GG(K: Nat, u: Nat, v: Nat) -> Real:
    return sum(gs(u) ** f * sum(gc(go(u) + t) * sum(gs(v) ** e * sum(gc(go(v) + r) * G0(K, go(u) + t, f, go(v) + r, e) for r in range(gn(v))) for e in range(2)) for t in range(gn(u))) for f in range(2))
@table(NU, NU)
def GT(u: Nat, v: Nat) -> Real:
    return GG(0, u, v) - sum(ga(u, i, j) * ga(v, i, j) for i in range(M) for j in range(M))
def bet(s: Nat, i: Nat, j: Nat) -> Real:
    return dd(i) + dd(j) + ee - EL(s) - sig(s, i) - sig(s, j) + (1000 if s == 1 and i < 3 and j < 3 else 0)
assert 5 <= M and 0 < NU
assert all(0 < sQ(s) and 3 * sQ(s) <= 3 * ee - EL(s) and EL(s) < thr(s) for s in range(2))
assert all(0 < sig(s, i) and sig(s, i) + 2 * sQ(s) <= dd(i) + 2 * ee - EL(s) for s in range(2) for i in range(M))
assert all((i == 0 and j == 0) or 0 < bet(s, i, j) for s in range(2) for i in range(M) for j in range(M))
assert all(0 <= show(bet(s, 0, 0) + 2 * tau(s) * ga(0, 0, 0) - tau(s) ** 2 * (GG(1, 0, 0) + GT(0, 0) / sQ(s) + sum(0 if i == 0 and j == 0 else ga(0, i, j) ** 2 / bet(s, i, j) for i in range(M) for j in range(M)))) for s in range(2))
def ww(s: Nat, i: Nat, j: Nat, k: Nat) -> Real:
    D = dd(i) + dd(j) + dd(k)
    return 0 if D < thr(s) else 1 / (D - EL(s))
def look(s: Nat, i: Nat, j: Nat, k: Nat, v: Nat) -> Real:
    return 1 if lw(s, v, 0) == i and lw(s, v, 1) == j and lw(s, v, 2) == k else 0
assert all(iu(s, a) < NU and ik(s, a) < M for s in range(2) for a in range(ni(s)))
assert all(lw(s, v, 0) < M and lw(s, v, 1) < M and lw(s, v, 2) < M and dd(lw(s, v, 0)) + dd(lw(s, v, 1)) + dd(lw(s, v, 2)) < thr(s) for s in range(2) for v in range(nv(s)))
assert all(thr(s) <= dd(i) + dd(j) + dd(k) or (s == 1 and ((i < 3 and j < 3) or (j < 3 and k < 3) or (k < 3 and i < 3))) or sum(look(s, i, j, k, v) for v in range(nv(s))) == 1 for s in range(2) for i in range(M) for j in range(M) for k in range(M))
NI = dim(6)
NV = dim(7)
@table(NI, NI, 2)
def Dr(a: Nat, b: Nat, s: Nat) -> Real:
    return (sum(ww(s, ik(s, a), i, j) * ga(iu(s, a), i, j) * ga(iu(s, b), i, j) for i in range(M) for j in range(M)) + GG(1, iu(s, a), iu(s, b)) + GT(iu(s, a), iu(s, b)) / sig(s, ik(s, a))) if ik(s, a) == ik(s, b) else 0
@table(NI, NI, 2)
def Xc(a: Nat, b: Nat, s: Nat) -> Real:
    return 2 * sum(ww(s, ik(s, a), ik(s, b), l) * ga(iu(s, a), ik(s, b), l) * ga(iu(s, b), l, ik(s, a)) for l in range(M))
def ev(s: Nat, a: Nat, i: Nat, j: Nat, k: Nat) -> Real:
    return ga(iu(s, a), j, k) if ik(s, a) == i else 0
@table(NV, 2, 3, NI)
def YY(v: Nat, s: Nat, p: Nat, a: Nat) -> Real:
    return (2 * ev(s, a, lw(s, v, p), lw(s, v, (p + 1) % 3), lw(s, v, (p + 2) % 3)) - sum(Dr(a, b, s) * TT(s, p, b, v) for b in range(ni(s))) - sum(Xc(a, b, s) * TT(s, (p + 1) % 3, b, v) for b in range(ni(s)))) if v < nv(s) else 0
def mi(i: Nat) -> Nat:
    return i if i < 3 else 7 - i
def Pn(s: Nat, i: Nat, j: Nat, k: Nat, v: Nat) -> Real:
    return 2 * look(s, i, j, k, v) + look(s, j, i, k, v) + look(s, j, k, i, v) + look(s, k, i, j, v) + (look(s, i, j, k, v) + look(s, mi(i), mi(j), mi(k), v) if s == 1 and i < 5 and j < 5 and k < 5 else 0) + (look(s, i, j, k, v) if s == 1 and i < 4 and j < 4 and k < 4 else 0)
assert all(psd(nv(s), lambda v, w: (dd(lw(s, v, 0)) + dd(lw(s, v, 1)) + dd(lw(s, v, 2)) - EL(s) if v == w else 0) + sum(TT(s, p, a, v) * YY(w, s, p, a) for p in range(3) for a in range(ni(s))) + 1000000000000 * Pn(s, lw(s, v, 0), lw(s, v, 1), lw(s, v, 2), w)) for s in range(2))
#UP
def pm(p: Nat, i: Nat) -> Nat:
    return i if p == 0 else (2 - i if p == 1 else ((4 - i) % 3 if p == 2 else (i + 1) % 3))
assert all(uA(s, n, i, j) == uA(s, n, j, i) for s in range(2) for n in range(un(s)) for i in range(3) for j in range(3))
assert all(psd(3, lambda i, j: uA(s, n, i, j) - (0.000001 if i == j else 0)) for s in range(2) for n in range(un(s)))
# Gaussians (n,p),(m,q); prefactor sum_{f<=s} (-1)^f (u_f.X+1-s)(u_{1-f}.Y+1-s)
def UE(s: Nat, n: Nat, p: Nat, m: Nat, q: Nat) -> Real:
    def A(i: Nat, j: Nat) -> Real:
        return uA(s, n, pm(p, i), pm(p, j))
    def B(i: Nat, j: Nat) -> Real:
        return uA(s, m, pm(q, i), pm(q, j))
    def a(i: Nat) -> Real:
        return ub(s, n, pm(p, i))
    def b(i: Nat) -> Real:
        return ub(s, m, pm(q, i))
    def u(f: Nat, i: Nat) -> Real:
        return s * uu(s, n, f, pm(p, i))
    def v(f: Nat, i: Nat) -> Real:
        return s * uu(s, m, f, pm(q, i))
    def G(i: Nat, j: Nat) -> Real:
        return A(i % 3, j % 3) + B(i % 3, j % 3)
    def cof(i: Nat, j: Nat) -> Real:
        return G(i + 1, j + 1) * G(i + 2, j + 2) - G(i + 1, j + 2) * G(i + 2, j + 1)
    dt = sum(G(0, j) * cof(0, j) for j in range(3))
    @table(3, 3)
    def C(i: Nat, j: Nat) -> Real:
        return cof(j, i) / dt
    @table(3)
    def mu(i: Nat) -> Real:
        return sum(C(i, j) * (a(j) + b(j)) for j in range(3))
    @table(2, 3)
    def Cu(f: Nat, i: Nat) -> Real:
        return sum(C(i, j) * u(f, j) for j in range(3))
    @table(2, 3)
    def Cv(f: Nat, i: Nat) -> Real:
        return sum(C(i, j) * v(f, j) for j in range(3))
    @table(2, 2)
    def S(f: Nat, e: Nat) -> Real:
        return sum(u(f, i) * Cv(e, i) for i in range(3)) / 2 + (1 - real(s)) ** 2
    K = sum(A(i, j) * sum(C(j, k) * B(i, k) for k in range(3)) for i in range(3) for j in range(3))
    @table(2, 2)
    def T(f: Nat, e: Nat) -> Real:
        return 2 * K * S(f, e) + sum((u(f, i) - sum(A(i, j) * Cu(f, j) for j in range(3))) * (v(e, i) - sum(B(i, j) * Cv(e, j) for j in range(3))) + sum(B(i, j) * Cu(f, j) for j in range(3)) * sum(A(i, j) * Cv(e, j) for j in range(3)) for i in range(3))
    Tz = 2 * K + 4 * sum((a(i) - sum(A(i, j) * mu(j) for j in range(3))) * (b(i) - sum(B(i, j) * mu(j) for j in range(3))) for i in range(3))
    # 1/|x_i - y x_j - z e_z|
    def V(i: Nat, j: Nat, y: Real, z: Real) -> Real:
        w = C(i, i) - y * C(i, j) - y * (C(j, i) - y * C(j, j))
        x = (mu(i) - y * mu(j) - z) ** 2 / w
        b0 = boys(0, x)
        b1 = 0 if s == 0 else boys(1, x)
        b2 = 0 if s == 0 else boys(2, x)
        def L(f: Nat, e: Nat) -> Real:
            return (Cu(f, i) - y * Cu(f, j)) * (Cv(e, i) - y * Cv(e, j)) / (2 * w)
        return 2 * sqrt(1 / w / pi) * sum((-1) ** (f + e) * (S(f, e) * S(1 - f, 1 - e) * b0 - (S(f, e) * L(1 - f, 1 - e) + L(f, e) * S(1 - f, 1 - e)) * b1 + L(f, e) * L(1 - f, 1 - e) * b2) for f in range(s + 1) for e in range(s + 1))
    return sqrt(pi ** 3 / dt) ** 3 * exp(sum((a(i) + b(i)) * mu(i) for i in range(3))) * (sum((-1) ** (f + e) * ((T(f, e) * S(1 - f, 1 - e) + S(f, e) * T(1 - f, 1 - e)) / 2 + S(f, e) * S(1 - f, 1 - e) * (Tz / 2 - EU(s))) for f in range(s + 1) for e in range(s + 1)) + V(1, 0, 1, 0) + V(2, 0, 1, 0) + V(2, 1, 1, 0) - sum(7 * V(i, i, 0, -0.175) + V(i, i, 0, 1.225) for i in range(3)))
def uw(s: Nat, n: Nat, p: Nat) -> Real:
    return uc(s, n) * (1 if p < 2 else -1)
assert all(show(sum(uw(s, n, p) * uw(s, m, q) * UE(s, n, p, m, q) for n in range(un(s)) for p in range(4) for m in range(un(s)) for q in range(4))) < 0 for s in range(2))
assert all(n2(wi(0, M + 55 + i)) == 0 for i in range(5))
assert all(n2(wi(1, M + i)) == 0 for i in range(55))
assert 16.136264 <= EL(1) - EU(0) and EU(1) - EL(0) < 16.177141
```

The certificate's arrays, by value or by size: ex: 63; cl: 1189; off: 1189 × 3; nuc: 1189; n1: 731; i1: 731 × 135; c1p: 731 × 135 × 4; n2: 2220; i2: 2220 × 166; c2: 2220 × 166; dd: 700; gc: 354; gA: 354 × 2; gX: 354; gb: 354 × 2 × 3; go = [0, 80, 136, 158, 163, 168, 172, 178, 182, 188, 218, 238, 294, 324, 344, 349]; gs = [1.0, 1.0, -1.0, 1.0, -1.0, 1.0, -1.0, 1.0, -1.0, 1.0, -1.0, -1.0, 1.0, -1.0, 1.0, -1.0]; gn = [80, 56, 22, 5, 5, 4, 6, 4, 6, 30, 20, 56, 30, 20, 5, 5]; ni = [480, 542]; nv = [412, 120]; lw: 2 × 412 × 3; TT: 2 × 3 × 542 × 412; EL = [-50.757246, -34.600668]; iu: 2 × 542; ik: 2 × 542; dim = [700, 1189, 731, 63, 354, 16, 542, 412]; sig: 2 × 700; sQ = [10.0, 0.01]; thr = [-50.695, -34.285000000000004]; tau = [0.7633305591305618, 0.0]; uA: 2 × 200 × 3 × 3; ub: 2 × 200 × 3; uu: 2 × 200 × 2 × 3; uc: 2 × 200; un = [200, 140]; EU = [-50.737256, -34.580134].

The calls to `show` printed:

```text
[0.01964221176950671139022462 +/- 9.01e-24]
[981.7147361548497943137215 +/- 1.36e-23]
[-1.117625337247043536661308e+585 +/- 1.65e+560]
[-1.379065349838311292733223e+585 +/- 2.63e+560]
```

## Proof

Comments that start with `-->` or `/->` are Lean's own output: what is new in the first goal and its hypotheses before the next tactic, apart from very long entries. In them, … is a subterm that hasn't changed since that goal or hypothesis was last shown.

```lean
set_option maxHeartbeats 1000000
noncomputable section
open MeasureTheory Real Matrix
section
variable {Ω Ω' : Type*} [MeasureSpace Ω] [MeasureSpace Ω'] {f g : Ω → ℝ} {a b : ℝ}
def HI (f : Ω → ℝ) (a : ℝ) : Prop := Integrable f ∧ ∫ x, f x = a
lemma HI.add (h : HI f a) (k : HI g b) : HI (fun x => f x+g x) (a+b) := ⟨h.1.add k.1, by rw [integral_add h.1 k.1,h.2,k.2]⟩
lemma HI.sub (h : HI f a) (k : HI g b) : HI (fun x => f x-g x) (a-b) := ⟨h.1.sub k.1, by rw [integral_sub h.1 k.1,h.2,k.2]⟩
lemma HI.mul (h : HI f a) (c : ℝ) : HI (fun x => c*f x) (c*a) := ⟨h.1.const_mul c, by rw [integral_const_mul,h.2]⟩
lemma HI.cg (h : HI f a) (k : ∀ x, g x=f x) (l : b=a) : HI g b := by rwa [funext k,l]
lemma HI.sum {ι} (s : Finset ι) {f : ι → Ω → ℝ} {a : ι → ℝ} (h : ∀ i∈s, HI (f i) (a i)) : HI (fun x => ∑ i∈s, f i x) (∑ i∈s, a i) := …  -- left out, as it's much like another proof
lemma HI.comp (h : HI f a) {e : Ω' → Ω} (k : MeasurePreserving e) : HI (fun x => f (e x)) a :=
  ⟨k.integrable_comp_of_integrable h.1, by rw [← integral_map k.aemeasurable (by rw [k.map_eq]; exact h.1.1),k.map_eq,h.2]⟩
lemma HI.prod [SigmaFinite (volume : Measure Ω)] {n} {f : Fin n → Ω → ℝ} {a : Fin n → ℝ} (h : ∀ i, HI (f i) (a i)) : HI (fun x : Fin n → Ω => ∏ i, f i (x i)) (∏ i, a i) :=
  ⟨Integrable.fintype_prod fun i => (h i).1, by rw [integral_fintype_prod_volume_eq_prod]; simp only [(h _).2]⟩
end
abbrev Vc (n : ℕ) := Fin n → ℝ
abbrev Mx (n : ℕ) := Matrix (Fin n) (Fin n) ℝ
section
variable {n : ℕ} {A C : Mx n}
def gau (A : Mx n) (b x : Vc n) := exp (-(x ⬝ᵥ A *ᵥ x)+2*(b ⬝ᵥ x))
def gZ (A C : Mx n) (b : Vc n) := √(π^n/A.det)*exp (b ⬝ᵥ C *ᵥ b)
lemma pdsym (h : A.PosDef) (u v : Vc n) : u ⬝ᵥ A *ᵥ v = v ⬝ᵥ A *ᵥ u := by
  have : Aᵀ=A := by simpa using h.1.eq
  rw [dotProduct_mulVec,← mulVec_transpose,this,dotProduct_comm]
lemma pdinv (h : A.PosDef) (k : A*C=1) : C.PosDef := inv_eq_right_inv k ▸ h.inv
open scoped MatrixOrder in
lemma J00 (h : A.PosDef) : HI (fun x : Vc n => exp (-(x ⬝ᵥ A *ᵥ x))) √(π^n/A.det) := by
  obtain ⟨B,hB⟩ := CStarAlgebra.nonneg_iff_eq_star_mul_self.mp h.posSemidef.nonneg
  --> B : Matrix (Fin n) (Fin n) ℝ;  hB : A = star B * B
  replace hB : A=Bᵀ*B := hB
  have hd : A.det=B.det^2 := by simp [hB,sq]
  have h0 : B.det≠0 := fun e => by have := h.det_pos; /-> e : B.det = 0;  this : 0 < det A  ⊢ False -/ simp [hd,e] at this
  have h1 : HI (fun x : ℝ => exp (-1*x^2)) √π := ⟨integrable_exp_neg_mul_sq one_pos, by rw [integral_gaussian,div_one]⟩
  have h2 := HI.prod fun _ : Fin n => h1
  --> h2 : HI (fun x => ∏ i, rexp (-1 * x i ^ 2)) (∏ i, √π)
  have h3 := integral_map (μ:=volume) (φ:=toLin' B) (f:=fun x : Vc n => ∏ i, exp (-1*x i^2)) (LinearMap.continuous_on_pi _).aemeasurable (Continuous.aestronglyMeasurable (by fun_prop))
  --> h3 : ∫ (y : Fin n → ℝ), ∏ i, rexp (-1 * y i ^ 2) ∂Measure.map (⇑(toLin' B)) volume = ∫ (x : Fin n → ℝ), ∏ i, rexp (-1 * (toLin' B) x i ^ 2)
  rw [Real.map_matrix_volume_pi_eq_smul_volume_pi h0,integral_smul_measure,h2.2] at h3
  --> h3 : (ENNReal.ofReal |B.det⁻¹|).toReal • ∏ i, √π = ∫ (x : Fin n → ℝ), ∏ i, rexp (-1 * (toLin' B) x i ^ 2)
  have e : ∫ x : Vc n, exp (-(x ⬝ᵥ A *ᵥ x)) = √(π^n/A.det) := by
    convert h3.symm using 1
    --> ⊢ ∫ (x : Vc n), rexp (-(x ⬝ᵥ A *ᵥ x)) = ∫ (x : Fin n → ℝ), ∏ i, rexp (-1 * (toLin' B) x i ^ 2)
    · congr 1; ext x
      --> x : Vc n  ⊢ rexp (-(x ⬝ᵥ A *ᵥ x)) = ∏ i, rexp (-1 * (toLin' B) x i ^ 2)
      rw [hB,← mulVec_mulVec,dotProduct_mulVec,vecMul_transpose,← exp_sum]; /-> ⊢ rexp (-(B *ᵥ x ⬝ᵥ B *ᵥ x)) = rexp (∑ x_1, -1 * (toLin' B) x x_1 ^ 2) -/ simp [dotProduct,sq]
    --> ⊢ √(π ^ n / det A) = (ENNReal.ofReal |B.det⁻¹|).toReal • ∏ i, √π
    · have : π^n=(√π^n)^2 := by rw [pow_right_comm,sq_sqrt pi_pos.le]
      rw [hd,sqrt_div (by positivity),this,sqrt_sq (by positivity),sqrt_sq_eq_abs]; /-> ⊢ √π ^ n / |B.det| = (ENNReal.ofReal |B.det⁻¹|).toReal • ∏ i, √π -/ simp [div_eq_inv_mul]
  exact ⟨.of_integral_ne_zero (by rw [e]; have := h.det_pos; positivity),e⟩
lemma J0 (h : A.PosDef) (k : A*C=1) (b) : HI (gau A b) (gZ A C b) := by
  refine (((J00 h).comp (measurePreserving_sub_right volume (C *ᵥ b))).mul (exp (b ⬝ᵥ C *ᵥ b))).cg (fun x => ?_) (mul_comm _ _)
  --> x : Fin n → ℝ  ⊢ gau A b x = rexp (b ⬝ᵥ C *ᵥ b) * rexp (-((x - C *ᵥ b) ⬝ᵥ A *ᵥ (x - C *ᵥ b)))
  rw [gau,← exp_add]; congr 1
  --> ⊢ -(x ⬝ᵥ A *ᵥ x) + 2 * b ⬝ᵥ x = b ⬝ᵥ C *ᵥ b + -((x - C *ᵥ b) ⬝ᵥ A *ᵥ (x - C *ᵥ b))
  simp only [mulVec_sub,sub_dotProduct,dotProduct_sub,pdsym h (C *ᵥ b) x,mulVec_mulVec,k,one_mulVec,dotProduct_comm b]; /-> ⊢ -(x ⬝ᵥ A *ᵥ x) + 2 * x ⬝ᵥ b = C *ᵥ b ⬝ᵥ b + -(x ⬝ᵥ A *ᵥ x - x ⬝ᵥ b - (x ⬝ᵥ b - C *ᵥ b ⬝ᵥ b)) -/ ring
abbrev Af (n) := Vc n × ℝ
def af (u : Af n) (x : Vc n) := u.1 ⬝ᵥ x+u.2
@[fun_prop] lemma af_c (u : Af n) : Continuous (af u) := by unfold af; /-> ⊢ Continuous fun x => u.1 ⬝ᵥ x + u.2 -/ fun_prop
@[fun_prop] lemma gau_c (b) : Continuous (gau A b) := by unfold gau; /-> ⊢ Continuous fun x => rexp (-(x ⬝ᵥ A *ᵥ x) + 2 * b ⬝ᵥ x) -/ fun_prop
def Pol (A : Mx n) (P : Vc n → ℝ) := ∀ b, Integrable fun x => P x*gau A b x
lemma pol1 (h : A.PosDef) (k : A*C=1) : Pol A fun _ => 1 := fun b => by simpa using (J0 h k b).1
lemma Pol.m {P} (h : Pol A P) (u) : Pol A fun x => af u x*P x := by
  intro b
  --> b : Vc n  ⊢ Integrable (fun x => (fun x => af u x * P x) x * gau A b x) volume
  have : Integrable fun x => (u.1 ⬝ᵥ x)*(P x*gau A b x) := by
    refine ((h (b+u.1)).norm.add (h (b+ -u.1)).norm).mono' ((Continuous.aestronglyMeasurable (by fun_prop)).mul (h b).1) (.of_forall fun x => ?_)
    --> x : Vc n
    --> ⊢ ‖u.1 ⬝ᵥ x * (P x * gau A b x)‖ ≤ ((fun a => ‖P a * gau A (b + u.1) a‖) + fun a => ‖P a * gau A (b + -u.1) a‖) x
    have e (v) : P x*gau A (b+v) x=exp (2*(v ⬝ᵥ x))*(P x*gau A b x) := by simp only [gau,add_dotProduct,mul_add,exp_add]; /-> ⊢ P x * (rexp (-(x ⬝ᵥ A *ᵥ x)) * (rexp (2 * b ⬝ᵥ x) * rexp (2 * v ⬝ᵥ x))) = rexp (2 * v ⬝ᵥ x) * (P x * (rexp (-(x ⬝ᵥ A *ᵥ x)) * rexp (2 * b ⬝ᵥ x))) -/ ring
    simp only [Pi.add_apply,e]; simp only [norm_mul,norm_eq_abs,abs_exp,← add_mul,neg_dotProduct]
    --> ⊢ |u.1 ⬝ᵥ x| * (|P x| * |gau A b x|) ≤ (rexp (2 * u.1 ⬝ᵥ x) + rexp (2 * -(u.1 ⬝ᵥ x))) * (|P x| * |gau A b x|)
    refine (mul_le_mul_of_nonneg_right (α:=ℝ) ?_ (by positivity))
    --> ⊢ |u.1 ⬝ᵥ x| ≤ rexp (2 * u.1 ⬝ᵥ x) + rexp (2 * -(u.1 ⬝ᵥ x))
    generalize u.1 ⬝ᵥ x=y
    --> y : ℝ  ⊢ |y| ≤ rexp (2 * y) + rexp (2 * -y)
    cases abs_cases y <;> linarith [add_one_le_exp (2*y),add_one_le_exp (2* -y),exp_pos (2*y),exp_pos (2* -y)]
  exact (this.add ((h b).const_mul u.2)).congr (.of_forall fun x => by simp [af]; /-> x : Fin n → ℝ  ⊢ u.1 ⬝ᵥ x * (P x * gau A b x) + u.2 * (P x * gau A b x) = (u.1 ⬝ᵥ x + u.2) * P x * gau A b x -/ ring)
def LD (P : Vc n → ℝ) (v x : Vc n) (d : ℝ) := HasDerivAt (fun t : ℝ => P (x+t•v)) d 0
lemma ld1 (v x : Vc n) : LD (fun _ => 1) v x 0 := hasDerivAt_const _ _
lemma LD.m {P d} {v x : Vc n} (h : LD P v x d) (u) : LD (fun x => af u x*P x) v x ((u.1 ⬝ᵥ v)*P x+af u x*d) := by
  simpa [LD,af] using ((((hasDerivAt_id (0:ℝ)).mul_const (u.1 ⬝ᵥ v)).const_add (u.1 ⬝ᵥ x)).add_const u.2).fun_mul h
lemma ldg (h : A.PosDef) (b v x) : LD (gau A b) v x (2*(b ⬝ᵥ v-x ⬝ᵥ A *ᵥ v)*gau A b x) := by
  have i := hasDerivAt_id' (0:ℝ)
  --> i : HasDerivAt (fun x => x) 1 0
  have := (((i.mul_const (2*(b ⬝ᵥ v-x ⬝ᵥ A *ᵥ v))).fun_sub ((i.fun_mul i).mul_const (v ⬝ᵥ A *ᵥ v))).exp).mul_const (gau A b x)
  --> this : HasDerivAt (fun y => rexp (y * (2 * (b ⬝ᵥ v - x ⬝ᵥ A *ᵥ v)) - y * y * v ⬝ᵥ A *ᵥ v) * gau A b x) (rexp (0 * (2 * (b ⬝ᵥ v - x ⬝ᵥ A *ᵥ v)) - 0 * 0 * v ⬝ᵥ A *ᵥ v) * (1 * (2 * (b ⬝ᵥ v - x ⬝ᵥ A *ᵥ v)) - (1 * 0 + 0 * 1) * v ⬝ᵥ A *ᵥ v) * gau A b x) 0
  refine (this.congr_deriv (by simp)).congr_of_eventuallyEq (.of_forall fun t => ?_)
  --> t : ℝ
  --> ⊢ (fun t => gau A b (x + t • v)) t = (fun y => rexp (y * (2 * (b ⬝ᵥ v - x ⬝ᵥ A *ᵥ v)) - y * y * v ⬝ᵥ A *ᵥ v) * gau A b x) t
  simp [gau,← exp_add,mulVec_add,mulVec_smul,pdsym h v x]; /-> ⊢ -(t * (x ⬝ᵥ A *ᵥ v + t * v ⬝ᵥ A *ᵥ v)) + (-(t * x ⬝ᵥ A *ᵥ v) + -(x ⬝ᵥ A *ᵥ x)) + 2 * (b ⬝ᵥ x + t * b ⬝ᵥ v) = t * (2 * (b ⬝ᵥ v - x ⬝ᵥ A *ᵥ v)) - t * t * v ⬝ᵥ A *ᵥ v + (-(x ⬝ᵥ A *ᵥ x) + 2 * b ⬝ᵥ x) -/ ring
lemma stein (h : A.PosDef) (k : A*C=1) {b P z z'} {P' : Vc n → ℝ} (u : Af n) (p : Pol A P) (d : ∀ x, LD P (C *ᵥ u.1) x (P' x))
    (h1 : HI (fun x => P x*gau A b x) z) {F} (h2 : HI F z') (hF : ∀ x, P' x*gau A b x=F x) :
    HI (fun x => af u x*P x*gau A b x) (af u (C *ᵥ b)*z+z'/2) := by
  have h3 : HI _ _ := ⟨p.m u b,rfl⟩
  --> h3 : HI (fun x => (fun x => af u x * P x) x * gau A b x) (∫ (x : Vc n), (fun x => af u x * P x) x * gau A b x)
  replace h2 := h2.cg hF rfl
  --> h2 : HI (fun x => P' x * gau A b x) z'
  have h4 := (((h1.mul (af u (C *ᵥ b))).sub h3).mul 2).cg (g:=fun x => P x*(2*(b ⬝ᵥ C *ᵥ u.1-x ⬝ᵥ A *ᵥ C *ᵥ u.1)*gau A b x)) (fun x => by
    --> x : Vc n
    --> ⊢ P x * (2 * (b ⬝ᵥ C *ᵥ u.1 - x ⬝ᵥ A *ᵥ C *ᵥ u.1) * gau A b x) = 2 * (af u (C *ᵥ b) * (P x * gau A b x) - (fun x => af u x * P x) x * gau A b x)
    simp only [af,mulVec_mulVec,k,one_mulVec,pdsym (pdinv h k) b,dotProduct_comm x]; ring) rfl
  --> h4 : HI (fun x => P x * (2 * (b ⬝ᵥ C *ᵥ u.1 - x ⬝ᵥ A *ᵥ C *ᵥ u.1) * gau A b x)) (2 * (af u (C *ᵥ b) * z - ∫ (x : Vc n), (fun x => af u x * P x) x * gau A b x))
  have := integral_bilinear_hasLineDerivAt_right_eq_neg_left_of_integrable (μ:=volume) (B:=ContinuousLinearMap.mul ℝ ℝ) (f:=P) (f':=P') (g:=gau A b) (v:=C *ᵥ u.1) h2.1 h4.1 h1.1 (fun x _ => d x) (fun x _ => ldg h b _ x)
  --> this : ∫ (x : Vc n), ((ContinuousLinearMap.mul ℝ ℝ) (P x)) (2 * (b ⬝ᵥ C *ᵥ u.1 - x ⬝ᵥ A *ᵥ C *ᵥ u.1) * gau A b x) = -∫ (x : Vc n), ((ContinuousLinearMap.mul ℝ ℝ) (P' x)) (gau A b x)
  simp only [ContinuousLinearMap.mul_apply'] at this
  --> this : ∫ (x : Vc n), P x * (2 * (b ⬝ᵥ C *ᵥ u.1 - x ⬝ᵥ A *ᵥ C *ᵥ u.1) * gau A b x) = -∫ (x : Vc n), P' x * gau A b x
  rw [h4.2,h2.2] at this
  --> this : 2 * (af u (C *ᵥ b) * z - ∫ (x : Vc n), (fun x => af u x * P x) x * gau A b x) = -z'
  exact ⟨h3.1,by linarith⟩
def cv (C : Mx n) (u v : Af n) := v.1 ⬝ᵥ C *ᵥ u.1
lemma J1 (h : A.PosDef) (k : A*C=1) (b u) : HI (fun x => af u x*1*gau A b x) (af u (C *ᵥ b)*gZ A C b) := by
  simpa using stein h k u (pol1 h k) (ld1 _) ((J0 h k b).mul 1) ((J0 h k b).mul 0) (fun _ => rfl)
lemma J2 (h : A.PosDef) (k : A*C=1) (b u v) : HI (fun x => af u x*(af v x*1)*gau A b x) ((af u (C *ᵥ b)*af v (C *ᵥ b)+cv C u v/2)*gZ A C b) :=
  (stein h k u ((pol1 h k).m v) (fun x => (ld1 _ x).m v) (J1 h k b v) ((J0 h k b).mul (cv C u v)) (fun _ => by simp [cv])).cg (fun _ => rfl) (by ring)
lemma J4 (h : A.PosDef) (k : A*C=1) (b u v) : HI (fun x => af u x^2*af v x^2*gau A b x) (((af u (C *ᵥ b)^2+cv C u u/2)*(af v (C *ᵥ b)^2+cv C v v/2)+cv C u v^2/2+2*cv C u v*af u (C *ᵥ b)*af v (C *ᵥ b))*gZ A C b) := by
  have p := ((pol1 h k).m v).m v
  --> p : Pol A fun x => af v x * (af v x * 1)
  have h3 := stein h k u p (fun x => ((ld1 _ x).m v).m v) (J2 h k b v v) ((J1 h k b v).mul (2*cv C u v)) (fun _ => by unfold cv; /-> ⊢ (v.1 ⬝ᵥ C *ᵥ u.1 * (af v x✝ * 1) + af v x✝ * (v.1 ⬝ᵥ C *ᵥ u.1 * 1 + af v x✝ * 0)) * gau A b x✝ = 2 * v.1 ⬝ᵥ C *ᵥ u.1 * (af v x✝ * 1 * gau A b x✝) -/ ring)
  --> h3 : HI (fun x => af u x * (af v x * (af v x * 1)) * gau A b x) (af u (C *ᵥ b) * ((af v (C *ᵥ b) * af v (C *ᵥ b) + cv C v v / 2) * gZ A C b) + 2 * cv C u v * (af v (C *ᵥ b) * gZ A C b) / 2)
  exact (stein h k u (p.m u) (fun x => (((ld1 _ x).m v).m v).m u) h3 (((J2 h k b u v).mul (2*cv C u v)).add ((J2 h k b v v).mul (cv C u u))) (fun _ => by unfold cv; ring)).cg (fun _ => by ring) (by ring)
def QT (C : Mx n) (b : Vc n) (u v w : Af n) (T : ℝ) := (af u (C *ᵥ b)-T*cv C u w*af w (C *ᵥ b))*(af v (C *ᵥ b)-T*cv C v w*af w (C *ᵥ b))+(cv C u v-T*cv C u w*cv C v w)/2
lemma JT (h : A.PosDef) (k : A*C=1) (b u v w c) {s} (hs : s=w ⬝ᵥ C *ᵥ w) (s0 : 0<s) (t : ℝ) :
    HI (fun x => af u x*af v x*gau A b x*exp (-af (w,c) x^2*t^2)) (gZ A C b*(√(1+s*t^2))⁻¹*exp (-af (w,c) (C *ᵥ b)^2*(t^2/(1+s*t^2)))*QT C b u v (w,c) (t^2/(1+s*t^2))) := by
  have d0 : 0<1+s*t^2 := by positivity
  have sy := pdsym (pdinv h k)
  --> sy : ∀ (u v : Vc n), u ⬝ᵥ C *ᵥ v = v ⬝ᵥ C *ᵥ u
  have vv (a b x : Vc n) : vecMulVec a b *ᵥ x=(b ⬝ᵥ x)•a := by ext i; simp [mulVec,dotProduct,vecMulVec,Finset.sum_mul]; /-> i : Fin n  ⊢ ∑ i_1, a i * b i_1 * x i_1 = ∑ i_1, b i_1 * x i_1 * a i -/ exact Finset.sum_congr rfl fun _ _ => by ring
  have s2 (x) : (C *ᵥ w) ⬝ᵥ x=w ⬝ᵥ C *ᵥ x := by rw [dotProduct_comm,sy]
  have h' : (A+t^2•vecMulVec w w).PosDef := h.add_posSemidef ((posSemidef_vecMulVec_self_star w).smul (sq_nonneg t))
  have k1 (x) : A *ᵥ C *ᵥ x=x := by simp [k]
  have k' : (A+t^2•vecMulVec w w)*(C-(t^2/(1+s*t^2))•vecMulVec (C *ᵥ w) (C *ᵥ w))=1 := by
    refine ext_iff_mulVec.2 fun x => ?_
    --> x : Fin n → ℝ
    --> ⊢ ((A + t ^ 2 • vecMulVec w w) * (C - (t ^ 2 / (1 + s * t ^ 2)) • vecMulVec (C *ᵥ w) (C *ᵥ w))) *ᵥ x = 1 *ᵥ x
    simp only [← mulVec_mulVec,add_mulVec,sub_mulVec,smul_mulVec,vv,mulVec_sub,mulVec_smul,k1,s2,← hs,one_mulVec]
    --> ⊢ x + t ^ 2 • (w ⬝ᵥ C *ᵥ x) • w - (t ^ 2 / (1 + s * t ^ 2)) • (w ⬝ᵥ C *ᵥ x) • (w + t ^ 2 • s • w) = x
    ext i; simp only [Pi.add_apply,Pi.sub_apply,Pi.smul_apply,smul_eq_mul]; field_simp; /-> i : Fin n  ⊢ x i + t ^ 2 * w ⬝ᵥ C *ᵥ x * w i - t ^ 2 * w ⬝ᵥ C *ᵥ x * w i = x i -/ ring
  have hd : (A+t^2•vecMulVec w w).det=A.det*(1+s*t^2) := by
    have : A+t^2•vecMulVec w w=A*(1+vecMulVec (t^2•C *ᵥ w) w) := by rw [mul_add,mul_one,mul_vecMulVec,mulVec_smul,k1,smul_vecMulVec]
    rw [this,det_mul,vecMulVec_eq Unit,det_one_add_replicateCol_mul_replicateRow]; /-> ⊢ det A * (1 + w ⬝ᵥ t ^ 2 • C *ᵥ w) = det A * (1 + s * t ^ 2) -/ simp [hs,mul_comm]
  refine ((J2 h' k' (b-(t^2*c)•w) u v).mul (exp (-c^2*t^2))).cg (fun x => ?_) ?_
  --> x : Vc n
  --> ⊢ … = rexp (-c ^ 2 * t ^ 2) * (af u x * (af v x * 1) * gau (A + t ^ 2 • vecMulVec w w) (b - (t ^ 2 * c) • w) x)
  · rw [mul_one,mul_left_comm,mul_assoc]; congr 1
    --> ⊢ gau A b x * rexp (-af (w, c) x ^ 2 * t ^ 2) = rexp (-c ^ 2 * t ^ 2) * …
    simp only [gau,← exp_add,af,add_mulVec,smul_mulVec,vv,dotProduct_add,dotProduct_smul,sub_dotProduct,smul_dotProduct,smul_eq_mul,dotProduct_comm x w]; congr 1; /-> ⊢ -(x ⬝ᵥ A *ᵥ x) + 2 * b ⬝ᵥ x + -(w ⬝ᵥ x + c) ^ 2 * t ^ 2 = -c ^ 2 * t ^ 2 + (-(x ⬝ᵥ A *ᵥ x + t ^ 2 * (w ⬝ᵥ x * w ⬝ᵥ x)) + 2 * (b ⬝ᵥ x - t ^ 2 * c * w ⬝ᵥ x)) -/ ring
  --> ⊢ … * … = rexp (-c ^ 2 * t ^ 2) * ((af u ((C - (t ^ 2 / (1 + s * t ^ 2)) • vecMulVec (C *ᵥ w) (C *ᵥ w)) *ᵥ (b - (t ^ 2 * c) • w)) * af v ((C - (t ^ 2 / (1 + s * t ^ 2)) • vecMulVec (C *ᵥ w) (C *ᵥ w)) *ᵥ (b - (t ^ 2 * c) • w)) + cv (C - (t ^ 2 / (1 + s * t ^ 2)) • vecMulVec (C *ᵥ w) (C *ᵥ w)) u v / 2) * gZ (A + t ^ 2 • vecMulVec w w) (C - (t ^ 2 / (1 + s * t ^ 2)) • vecMulVec (C *ᵥ w) (C *ᵥ w)) (b - (t ^ 2 * c) • w))
  · have L (a d e f q e' f' q' : ℝ) (h : e+f=e'+f') (h2 : q=q') : a*exp e*d⁻¹*exp f*q=exp e'*(q'*(a/d*exp f')) := by
      have := congrArg exp h; simp only [exp_add] at this; subst h2; /-> this : rexp e * rexp f = rexp e' * rexp f'  ⊢ a * rexp e * d⁻¹ * rexp f * q = rexp e' * (q * (a / d * rexp f')) -/ linear_combination a/d*q*this
    unfold gZ; rw [hd,← div_div,sqrt_div' _ d0.le]
    --> ⊢ √(π ^ n / det A) * rexp (b ⬝ᵥ C *ᵥ b) * (√(1 + s * t ^ 2))⁻¹ * … * … = rexp (-c ^ 2 * t ^ 2) * (… * (√(π ^ n / det A) / √(1 + s * t ^ 2) * rexp ((b - (t ^ 2 * c) • w) ⬝ᵥ … *ᵥ (b - (t ^ 2 * c) • w))))
    apply L <;> simp only [QT,cv,af,sub_mulVec,smul_mulVec,vv,mulVec_sub,mulVec_smul,dotProduct_sub,dotProduct_smul,sub_dotProduct,smul_dotProduct,smul_eq_mul,s2,sy b w,sy u.1 w,sy v.1 w,← hs] <;> field_simp <;> ring
end
open Set in
lemma subst1 {f f' : ℝ → ℝ} (d : ∀ t, HasDerivAt f (f' t) t) (g : ℝ → ℝ) (h1 : ∀ t, 0<t → f t∈Ioo 0 1 ∧ g (f t^2)=t^2) (h2 : ∀ y∈Ioo (0:ℝ) 1, 0<g y ∧ f √(g y)^2=y) (G : ℝ → ℝ) : ∫ t in Ioi 0, |f' t| *G (f t)=∫ y in (0:ℝ)..1, G y := by
  have im : f '' Ioi 0=Ioo 0 1 := by
    refine Subset.antisymm (image_subset_iff.2 fun t h => (h1 t h).1) fun y h => ?_
    --> y : ℝ;  h : y ∈ Ioo 0 1  ⊢ y ∈ f '' Ioi 0
    obtain ⟨a,b⟩ := h2 (y^2) ⟨pow_pos h.1 2,by nlinarith [h.1,h.2]⟩
    --> a : 0 < g (y ^ 2);  b : f √(g (y ^ 2)) ^ 2 = y ^ 2
    exact ⟨_,sqrt_pos.2 a,(sq_eq_sq₀ (h1 _ (sqrt_pos.2 a)).1.1.le h.1.le).1 b⟩
  rw [intervalIntegral.integral_of_le zero_le_one,integral_Ioc_eq_integral_Ioo,← im,integral_image_eq_integral_abs_deriv_smul measurableSet_Ioi (fun t _ => (d t).hasDerivWithinAt)]
  --> ⊢ ∫ (t : ℝ) in Ioi 0, |f' t| * G (f t) = ∫ (x : ℝ) in Ioi 0, |f' x| • G (f x)
  · rfl
  --> ⊢ InjOn f (Ioi 0)
  · intro a ha b hb e
    --> a : ℝ;  ha : a ∈ Ioi 0;  b : ℝ;  hb : b ∈ Ioi 0;  e : f a = f b  ⊢ a = b
    exact (sq_eq_sq₀ (le_of_lt ha) (le_of_lt hb)).1 (by rw [← (h1 a ha).2,e,(h1 b hb).2])
lemma dsq {s : ℝ} (h : 0<s) (t) : HasDerivAt (fun t => (√(1+s*t^2))⁻¹) (-(s*t*(√(1+s*t^2))⁻¹^3)) t := by
  refine (((((hasDerivAt_pow 2 t).const_mul s).const_add 1).sqrt (by positivity)).fun_inv (by positivity)).congr_deriv ?_
  --> ⊢ -(s * (↑2 * t ^ (2 - 1)) / (2 * √(1 + s * t ^ 2))) / √(1 + s * t ^ 2) ^ 2 = -(s * t * (√(1 + s * t ^ 2))⁻¹ ^ 3)
  norm_num; /-> ⊢ -(s * (2 * t) / (2 * √(1 + s * t ^ 2))) / √(1 + s * t ^ 2) ^ 2 = -(s * t * (√(1 + s * t ^ 2) ^ 3)⁻¹) -/ field_simp
lemma subA {s : ℝ} (h : 0<s) (G : ℝ → ℝ) : ∫ t in Set.Ioi 0, √s*((√(1+s*t^2))⁻¹^3*G (t^2/(1+s*t^2)))=∫ y in (0:ℝ)..1, G (y^2/s) := by
  have p (t : ℝ) : 0<1+s*t^2 := by positivity
  have e (t : ℝ) : (√s*(t*(√(1+s*t^2))⁻¹))^2=s*t^2/(1+s*t^2) := by rw [mul_pow,mul_pow,inv_pow,sq_sqrt h.le,sq_sqrt (p t).le]; /-> ⊢ s * (t ^ 2 * (1 + s * t ^ 2)⁻¹) = s * t ^ 2 / (1 + s * t ^ 2) -/ ring
  rw [← subst1 (f:=fun t => √s*(t*(√(1+s*t^2))⁻¹)) (f':=fun t => √s*(√(1+s*t^2))⁻¹^3) _ (fun y => y/(1-y)/s)]
  --> ⊢ … = ∫ (t : ℝ) in Set.Ioi 0, |√s * (√(1 + s * t ^ 2))⁻¹ ^ 3| * G ((√s * (t * (√(1 + s * t ^ 2))⁻¹)) ^ 2 / s)
  · congr 1; ext t; rw [e,abs_of_pos (by positivity),mul_assoc]; congr 3; /-> t : ℝ  ⊢ t ^ 2 / (1 + s * t ^ 2) = s * t ^ 2 / (1 + s * t ^ 2) / s -/ field_simp
  --> ⊢ ∀ (t : ℝ), 0 < t → √s * (t * (√(1 + s * t ^ 2))⁻¹) ∈ Set.Ioo 0 1 ∧ (√s * (t * (√(1 + s * t ^ 2))⁻¹)) ^ 2 / (1 - (√s * (t * (√(1 + s * t ^ 2))⁻¹)) ^ 2) / s = t ^ 2
  · intro t ht
    --> t : ℝ;  ht : 0 < t
    refine ⟨⟨by positivity,lt_of_pow_lt_pow_left₀ 2 zero_le_one ?_⟩,?_⟩ <;> rw [e]
    --> ⊢ s * t ^ 2 / (1 + s * t ^ 2) < 1 ^ 2
    · rw [div_lt_iff₀ (p t)]; /-> ⊢ s * t ^ 2 < 1 ^ 2 * (1 + s * t ^ 2) -/ linarith
    --> ⊢ s * t ^ 2 / (1 + s * t ^ 2) / (1 - s * t ^ 2 / (1 + s * t ^ 2)) / s = t ^ 2
    · field_simp; /-> ⊢ 1 = 1 + s * t ^ 2 - s * t ^ 2 -/ simp
  --> ⊢ ∀ y ∈ Set.Ioo 0 1, 0 < y / (1 - y) / s ∧ (√s * (√(y / (1 - y) / s) * (√(1 + s * √(y / (1 - y) / s) ^ 2))⁻¹)) ^ 2 = y
  · rintro y ⟨a,b⟩; have := sub_pos.2 b
    --> y : ℝ;  a : 0 < y;  b : y < 1;  this : 0 < 1 - y
    refine ⟨by positivity,?_⟩; rw [e,sq_sqrt (by positivity)]; field_simp; /-> ⊢ 1 = 1 - y + y -/ ring
  --> ⊢ ∀ (t : ℝ), HasDerivAt (fun t => √s * (t * (√(1 + s * t ^ 2))⁻¹)) (√s * (√(1 + s * t ^ 2))⁻¹ ^ 3) t
  · intro t
    --> t : ℝ
    refine (((hasDerivAt_id' t).fun_mul (dsq h t)).const_mul √s).congr_deriv ?_
    --> ⊢ √s * (1 * (√(1 + s * t ^ 2))⁻¹ + t * -(s * t * (√(1 + s * t ^ 2))⁻¹ ^ 3)) = √s * (√(1 + s * t ^ 2))⁻¹ ^ 3
    have := sq_sqrt (p t).le; have q := sqrt_pos.2 (p t)
    --> this : √(1 + s * t ^ 2) ^ 2 = 1 + s * t ^ 2;  q : 0 < √(1 + s * t ^ 2)
    generalize √(1+s*t^2)=z at *
    --> z : ℝ;  this : z ^ 2 = 1 + s * t ^ 2;  q : 0 < z
    --> ⊢ √s * (1 * z⁻¹ + t * -(s * t * z⁻¹ ^ 3)) = √s * z⁻¹ ^ 3
    field_simp; /-> ⊢ z ^ 2 + -(t ^ 2 * s) = 1 -/ linarith
lemma subB {s : ℝ} (h : 0<s) (G : ℝ → ℝ) : ∫ t in Set.Ioi 0, s*(t*(√(1+s*t^2))⁻¹^3*G (t^2/(1+s*t^2)))=∫ y in (0:ℝ)..1, G ((1-y^2)/s) := by
  have p (t : ℝ) : 0<1+s*t^2 := by positivity
  have e (t : ℝ) : (√(1+s*t^2))⁻¹^2=1/(1+s*t^2) := by rw [inv_pow,sq_sqrt (p t).le]; /-> ⊢ (1 + s * t ^ 2)⁻¹ = 1 / (1 + s * t ^ 2) -/ ring
  rw [← subst1 (dsq h) (fun y => (1-y)/y/s)]
  --> ⊢ … = ∫ (t : ℝ) in Set.Ioi 0, |(-(s * t * (√(1 + s * t ^ 2))⁻¹ ^ 3))| * G ((1 - (√(1 + s * t ^ 2))⁻¹ ^ 2) / s)
  · refine setIntegral_congr_fun measurableSet_Ioi fun t (ht : 0<t) => ?_
    --> t : ℝ;  ht : 0 < t
    --> ⊢ s * (t * (√(1 + s * t ^ 2))⁻¹ ^ 3 * G (t ^ 2 / (1 + s * t ^ 2))) = |(-(s * t * (√(1 + s * t ^ 2))⁻¹ ^ 3))| * G ((1 - (√(1 + s * t ^ 2))⁻¹ ^ 2) / s)
    rw [e,abs_neg,abs_of_pos (by positivity)]; simp only [← mul_assoc]; congr 2; field_simp; /-> ⊢ t ^ 2 * s = 1 + t ^ 2 * s - 1 -/ ring
  --> ⊢ ∀ (t : ℝ), 0 < t → (√(1 + s * t ^ 2))⁻¹ ∈ Set.Ioo 0 1 ∧ (1 - (√(1 + s * t ^ 2))⁻¹ ^ 2) / (√(1 + s * t ^ 2))⁻¹ ^ 2 / s = t ^ 2
  · intro t ht
    --> t : ℝ;  ht : 0 < t
    refine ⟨⟨by positivity,lt_of_pow_lt_pow_left₀ 2 zero_le_one ?_⟩,?_⟩ <;> rw [e]
    --> ⊢ 1 / (1 + s * t ^ 2) < 1 ^ 2
    · rw [div_lt_iff₀ (p t)]; /-> ⊢ 1 < 1 ^ 2 * (1 + s * t ^ 2) -/ linarith [show 0<s*t^2 by positivity]
    --> ⊢ (1 - 1 / (1 + s * t ^ 2)) / (1 / (1 + s * t ^ 2)) / s = t ^ 2
    · field_simp; /-> ⊢ 1 + s * t ^ 2 - 1 = s * t ^ 2 -/ ring
  --> ⊢ ∀ y ∈ Set.Ioo 0 1, 0 < (1 - y) / y / s ∧ (√(1 + s * √((1 - y) / y / s) ^ 2))⁻¹ ^ 2 = y
  · rintro y ⟨a,b⟩; have := sub_pos.2 b
    --> y : ℝ;  a : 0 < y;  b : y < 1;  this : 0 < 1 - y
    refine ⟨by positivity,?_⟩; rw [e,sq_sqrt (by positivity)]; field_simp; /-> ⊢ 1 = y + (1 - y) -/ ring

end
noncomputable section
open MeasureTheory Real Matrix
open Numerics (boys)
section
variable {n : ℕ} {A C : Mx n}
def rho (w : Vc n) (c : Vc 3) (x : Fin 3 → Vc n) := ∑ d, af (w,c d) (x d)^2
@[fun_prop] lemma rho_c (w : Vc n) (c) : Continuous (rho w c) := by unfold rho; /-> ⊢ Continuous fun x => ∑ d, af (w, c d) (x d) ^ 2 -/ fun_prop
lemma rho_pos {w v : Vc n} (h : 0<w ⬝ᵥ v) (c) : ∀ᵐ x, 0<rho w c x := by
  let L : Vc n →ₗ[ℝ] ℝ := ⟨⟨fun x => w ⬝ᵥ x,by simp⟩,by simp⟩
  have h1 : ∀ᵐ x : Vc n, x∉(L.ker : Set (Vc n)) := measure_eq_zero_iff_ae_notMem.1 (Measure.addHaar_submodule volume L.ker fun e => h.ne' (show v∈L.ker by simp [e]))
  have h2 := (measurePreserving_add_right volume ((c 0/(w ⬝ᵥ v))•v)).quasiMeasurePreserving.ae h1
  --> h2 : ∀ᵐ (x : Vc n), x + (c 0 / w ⬝ᵥ v) • v ∉ ↑L.ker
  filter_upwards [(Measure.tendsto_eval_ae_ae (μ:=fun _ : Fin 3 => (volume : Measure (Vc n))) (i:=0)).eventually h2] with x hx
  --> x : Fin 3 → Vc n;  hx : Function.eval 0 x + (c 0 / w ⬝ᵥ v) • v ∉ ↑L.ker
  have : af (w,c 0) (x 0)≠0 := by simpa [L,af,h.ne'] using hx
  rw [rho,Fin.sum_univ_three]; /-> ⊢ 0 < af (w, c 0) (x 0) ^ 2 + af (w, c 1) (x 1) ^ 2 + af (w, c 2) (x 2) ^ 2 -/ positivity
def FF (A : Mx n) (b : Fin 3 → Vc n) (u v : Fin 3 → Af n) (x : Fin 3 → Vc n) := ∏ d, af (u d) (x d)*af (v d) (x d)*gau A (b d) (x d)
@[fun_prop] lemma FF_c (b u v) : Continuous (FF A b u v) := by unfold FF; /-> ⊢ Continuous fun x => ∏ d, af (u d) (x d) * af (v d) (x d) * gau A (b d) (x d) -/ fun_prop
lemma JT3 (h : A.PosDef) (k : A*C=1) (b u v w c) {s} (hs : s=w ⬝ᵥ C *ᵥ w) (s0 : 0<s) (t : ℝ) :
    HI (fun x => FF A b u v x*exp (-rho w c x*t^2)) ((√(1+s*t^2))⁻¹^3*((∏ d, gZ A C (b d))*exp (-rho w c (fun d => C *ᵥ b d)*(t^2/(1+s*t^2)))*∏ d, QT C (b d) (u d) (v d) (w,c d) (t^2/(1+s*t^2)))) := by
  refine (HI.prod fun d => JT h k (b d) (u d) (v d) w (c d) hs s0 t).cg (fun x => ?_) ?_ <;>
  simp only [FF,rho,Fin.prod_univ_three,Fin.sum_univ_three,neg_add,add_mul,exp_add] <;> ring
lemma tgau {r : ℝ} (h : 0<r) : ∫ t in Set.Ioi 0, t*exp (-r*t^2)=(2*r)⁻¹ := by
  have := integral_mul_cexp_neg_mul_sq (b:=r) h
  --> this : ∫ (r_1 : ℝ) in Set.Ioi 0, ↑r_1 * Complex.exp (-↑r * ↑r_1 ^ 2) = (2 * ↑r)⁻¹
  apply Complex.ofReal_injective
  --> ⊢ ↑(∫ (t : ℝ) in Set.Ioi 0, t * rexp (-r * t ^ 2)) = ↑(2 * r)⁻¹
  rw [← integral_complex_ofReal]; push_cast; /-> ⊢ ∫ (x : ℝ) in Set.Ioi 0, ↑x * Complex.exp (-↑r * ↑x ^ 2) = (2 * ↑r)⁻¹ -/ exact this
lemma Cou2 (h : A.PosDef) (k : A*C=1) (b : Fin 3 → Vc n) (w c) {s} (hs : s=w ⬝ᵥ C *ᵥ w) (s0 : 0<s) {X} (hX : rho w c (fun d => C *ᵥ b d)=X*s) :
    HI (fun x => (∏ d, gau A (b d) (x d))/rho w c x) ((∏ d, gZ A C (b d))*(2/s*exp (-X)*boys 0 (-X))) := by
  have Z0 : 0<∏ d, gZ A C (b d) := Finset.prod_pos fun _ _ => by have := h.det_pos; unfold gZ; /-> x✝¹ : Fin 3;  x✝ : x✝¹ ∈ Finset.univ;  this : 0 < det A  ⊢ 0 < √(π ^ n / det A) * rexp (b x✝¹ ⬝ᵥ C *ᵥ b x✝¹) -/ positivity
  let G := fun T => 2*(∏ d, gZ A C (b d))*exp (-(X*s)*T)
  let F := fun (t : ℝ) (x : Fin 3 → Vc n) => 2*(∏ d, gau A (b d) (x d))*(t*exp (-rho w c x*t^2))
  have j (t) : HI (F t) (t*(√(1+s*t^2))⁻¹^3*G (t^2/(1+s*t^2))) :=
    ((JT3 h k b (fun _ => (0,1)) (fun _ => (0,1)) w c hs s0 t).mul (2*t)).cg (fun x => by simp [F,FF,af]; ring) (by simp [G,QT,cv,af,hX]; /-> t : ℝ  ⊢ t * (√(1 + s * t ^ 2) ^ 3)⁻¹ * ((2 * ∏ d, gZ A C (b d)) * rexp (-(X * s * (t ^ 2 / (1 + s * t ^ 2))))) = 2 * t * ((√(1 + s * t ^ 2) ^ 3)⁻¹ * ((∏ d, gZ A C (b d)) * rexp (-(X * s * (t ^ 2 / (1 + s * t ^ 2)))))) -/ ring)
  have e : ∫ t in Set.Ioi 0, ∫ x, F t x=(∏ d, gZ A C (b d))*(2/s*exp (-X)*boys 0 (-X)) := by
    apply mul_left_cancel₀ s0.ne'
    --> ⊢ s * … = s * ((∏ d, gZ A C (b d)) * (2 / s * rexp (-X) * boys 0 (-X)))
    simp only [(j _).2]; rw [← integral_const_mul,subB s0]
    --> ⊢ ∫ (y : ℝ) in 0..1, G ((1 - y ^ 2) / s) = s * ((∏ d, gZ A C (b d)) * (2 / s * rexp (-X) * boys 0 (-X)))
    simp only [boys,← intervalIntegral.integral_const_mul,G]; congr 1; ext y
    --> y : ℝ
    --> ⊢ (2 * ∏ d, gZ A C (b d)) * rexp (-(X * s) * ((1 - y ^ 2) / s)) = s * ((∏ d, gZ A C (b d)) * (2 / s * rexp (-X) * (y ^ (2 * 0) * rexp (- -X * y ^ 2))))
    rw [show -(X*s)*((1-y^2)/s)= -X+ - -X*y^2 by field_simp; ring,exp_add]; simp; /-> ⊢ (2 * ∏ d, gZ A C (b d)) * (rexp (-X) * rexp (X * y ^ 2)) = s * ((∏ d, gZ A C (b d)) * (2 / s * rexp (-X) * rexp (X * y ^ 2))) -/ field_simp
  have b0 : 0<boys 0 (-X) := intervalIntegral.intervalIntegral_pos_of_pos (Continuous.intervalIntegrable (by fun_prop) _ _) (fun x => by simp [exp_pos]) one_pos
  have I : Integrable (Function.uncurry F) ((volume.restrict (Set.Ioi 0)).prod volume) := by
    refine (integrable_prod_iff (Continuous.aestronglyMeasurable (by simp only [F]; fun_prop))).2 ⟨.of_forall fun t => (j t).1,?_⟩
    --> ⊢ Integrable (fun x => ∫ (y : Fin 3 → Vc n), ‖Function.uncurry F (x, y)‖) (volume.restrict (Set.Ioi 0))
    refine (Integrable.of_integral_ne_zero (e.trans_ne (by positivity))).congr ?_
    --> ⊢ (fun a => ∫ (x : Fin 3 → Vc n), F a x) =ᵐ[volume.restrict (Set.Ioi 0)] fun x => …
    filter_upwards [ae_restrict_mem measurableSet_Ioi] with t (ht : 0<t)
    --> t : ℝ;  ht : 0 < t  ⊢ ∫ (x : Fin 3 → Vc n), F t x = ∫ (y : Fin 3 → Vc n), ‖Function.uncurry F (t, y)‖
    congr 1; ext x; /-> x : Fin 3 → Vc n  ⊢ F t x = ‖Function.uncurry F (t, x)‖ -/ exact (norm_of_nonneg (by simp only [F,gau]; positivity)).symm
  have a : (fun x => ∫ t in Set.Ioi 0, F t x)=ᵐ[volume] fun x => (∏ d, gau A (b d) (x d))/rho w c x := by
    filter_upwards [rho_pos (hs ▸ s0) c] with x hx
    --> x : Fin 3 → Vc n;  hx : 0 < rho w c x
    --> ⊢ ∫ (t : ℝ) in Set.Ioi 0, F t x = (∏ d, gau A (b d) (x d)) / rho w c x
    simp only [F]; rw [integral_const_mul,tgau hx]; /-> ⊢ (2 * ∏ d, gau A (b d) (x d)) * (2 * rho w c x)⁻¹ = (∏ d, gau A (b d) (x d)) / rho w c x -/ ring
  exact ⟨I.integral_prod_right.congr a,by rw [← integral_congr_ae a,← integral_integral_swap I,e]⟩
lemma Cou (h : A.PosDef) (k : A*C=1) (b u v w c) {s} (hs : s=w ⬝ᵥ C *ᵥ w) (s0 : 0<s) {X} (hX : rho w c (fun d => C *ᵥ b d)=X*s) (p0 p1 p2 : ℝ)
    (hp : ∀ T, ∏ d, QT C (b d) (u d) (v d) (w,c d) (T/s)=p0+p1*T+p2*T^2) :
    HI (fun x => FF A b u v x/√(rho w c x)) ((∏ d, gZ A C (b d))*(2*√(1/s/π)*(p0*boys 0 X+p1*boys 1 X+p2*boys 2 X))) := by
  have i : Integrable fun x => FF A b u v x/√(rho w c x) := by
    refine ((Cou2 h k b w c hs s0 hX).add (HI.prod fun d => J4 h k (b d) (u d) (v d))).1.mono' (Measurable.aestronglyMeasurable (by fun_prop)) ?_
    --> ⊢ ∀ᵐ (a : Fin 3 → Vc n), ‖FF A b u v a / √(rho w c a)‖ ≤ (∏ d, gau A (b d) (a d)) / rho w c a + ∏ i, af (u i) (a i) ^ 2 * af (v i) (a i) ^ 2 * gau A (b i) (a i)
    filter_upwards [rho_pos (hs ▸ s0) c] with x hx
    --> x : Fin 3 → Vc n;  hx : 0 < rho w c x
    --> ⊢ ‖FF A b u v x / √(rho w c x)‖ ≤ (∏ d, gau A (b d) (x d)) / rho w c x + ∏ i, af (u i) (x i) ^ 2 * af (v i) (x i) ^ 2 * gau A (b i) (x i)
    simp only [FF,Finset.prod_mul_distrib,Finset.prod_pow,← mul_pow]
    --> ⊢ ‖(((∏ x_1, af (u x_1) (x x_1)) * ∏ x_1, af (v x_1) (x x_1)) * ∏ x_1, gau A (b x_1) (x x_1)) / √(rho w c x)‖ ≤ (∏ x_1, gau A (b x_1) (x x_1)) / rho w c x + ((∏ x_1, af (u x_1) (x x_1)) * ∏ x_1, af (v x_1) (x x_1)) ^ 2 * ∏ x_1, gau A (b x_1) (x x_1)
    have g0 : 0<∏ d, gau A (b d) (x d) := by unfold gau; /-> ⊢ 0 < ∏ d, rexp (-(x d ⬝ᵥ A *ᵥ x d) + 2 * b d ⬝ᵥ x d) -/ positivity
    have L (p g r : ℝ) (g0 : 0<g) (r0 : 0≤r) : ‖p*g/r‖≤g/r^2+p^2*g := by
      rw [norm_eq_abs,abs_div,abs_mul,abs_of_pos g0,abs_of_nonneg r0,← sq_abs p]
      --> ⊢ |p| * g / r ≤ g / r ^ 2 + |p| ^ 2 * g
      have : 0≤g*((|p|-r⁻¹)^2+|p|/r) := by positivity
      linear_combination this
    simpa only [sq_sqrt hx.le] using L _ _ √(rho w c x) g0 (sqrt_nonneg _)
  refine ⟨i,?_⟩
  --> ⊢ ∫ (x : Fin 3 → Vc n), … x = (∏ d, gZ A C (b d)) * …
  have e (f r : ℝ) : ∫ t in Set.Ioi 0, f*exp (-r*t^2)=√π/2*(f/√r) := by rw [integral_const_mul,integral_gaussian_Ioi,sqrt_div pi_pos.le]; /-> ⊢ f * (√π / √r / 2) = √π / 2 * (f / √r) -/ ring
  have I : Integrable (Function.uncurry fun x (t : ℝ) => FF A b u v x*exp (-rho w c x*t^2)) (volume.prod (volume.restrict (Set.Ioi 0))) := by
    refine (integrable_prod_iff (Continuous.aestronglyMeasurable (by fun_prop))).2 ⟨?_,?_⟩
    --> ⊢ ∀ᵐ (x : Fin 3 → Vc n), Integrable (fun y => Function.uncurry (fun x t => …) (x, y)) (volume.restrict (Set.Ioi 0))
    · filter_upwards [rho_pos (hs ▸ s0) c] with x hx
      --> x : Fin 3 → Vc n;  hx : 0 < rho w c x
      exact ((integrable_exp_neg_mul_sq hx).const_mul (FF A b u v x)).restrict
    --> ⊢ Integrable (fun x => ∫ (y : ℝ) in Set.Ioi 0, ‖Function.uncurry (fun x t => …) (x, y)‖) volume
    · simpa only [Function.uncurry,norm_eq_abs,abs_mul,abs_exp,e,abs_div,abs_of_nonneg (sqrt_nonneg _)] using i.norm.const_mul (√π/2)
  have sw := integral_integral_swap I
  --> sw : ∫ (x : Fin 3 → Vc n), ∫ (y : ℝ) in Set.Ioi 0, FF A b u v x * rexp (-rho w c x * y ^ 2) = ∫ (y : ℝ) in Set.Ioi 0, ∫ (x : Fin 3 → Vc n), FF A b u v x * rexp (-rho w c x * y ^ 2)
  simp only [e,(JT3 h k b u v w c hs s0 _).2] at sw
  --> sw : ∫ (x : Fin 3 → Vc n), √π / 2 * (FF A b u v x / √(rho w c x)) = ∫ (y : ℝ) in Set.Ioi 0, (√(1 + s * y ^ 2))⁻¹ ^ 3 * ((∏ d, gZ A C (b d)) * rexp ((-rho w c fun d => C *ᵥ b d) * (y ^ 2 / (1 + s * y ^ 2))) * ∏ d, QT C (b d) (u d) (v d) (w, c d) (y ^ 2 / (1 + s * y ^ 2)))
  have q := subA s0 fun T => (∏ d, gZ A C (b d))*exp (-rho w c (fun d => C *ᵥ b d)*T)*∏ d, QT C (b d) (u d) (v d) (w,c d) T
  --> q : ∫ (t : ℝ) in Set.Ioi 0, √s * ((√(1 + s * t ^ 2))⁻¹ ^ 3 * ((∏ d, gZ A C (b d)) * rexp ((-rho w c fun d => C *ᵥ b d) * (t ^ 2 / (1 + s * t ^ 2))) * ∏ d, QT C (b d) (u d) (v d) (w, c d) (t ^ 2 / (1 + s * t ^ 2)))) = ∫ (y : ℝ) in 0..1, (∏ d, gZ A C (b d)) * rexp ((-rho w c fun d => C *ᵥ b d) * (y ^ 2 / s)) * ∏ d, QT C (b d) (u d) (v d) (w, c d) (y ^ 2 / s)
  rw [integral_const_mul,← sw,integral_const_mul] at q
  --> q : √s * (√π / 2 * ∫ (a : Fin 3 → Vc n), FF A b u v a / √(rho w c a)) = …
  replace q := q.trans (c:=(∏ d, gZ A C (b d))*(p0*boys 0 X+p1*boys 1 X+p2*boys 2 X)) (by
    --> ⊢ ∫ (y : ℝ) in 0..1, (∏ d, gZ A C (b d)) * rexp ((-rho w c fun d => C *ᵥ b d) * (y ^ 2 / s)) * ∏ d, QT C (b d) (u d) (v d) (w, c d) (y ^ 2 / s) = (∏ d, gZ A C (b d)) * …
    simp only [boys,← intervalIntegral.integral_const_mul]
    --> ⊢ … = (∏ d, gZ A C (b d)) * (((∫ (x : ℝ) in 0..1, p0 * (x ^ (2 * 0) * rexp (-X * x ^ 2))) + ∫ (x : ℝ) in 0..1, p1 * (x ^ (2 * 1) * rexp (-X * x ^ 2))) + ∫ (x : ℝ) in 0..1, p2 * (x ^ (2 * 2) * rexp (-X * x ^ 2)))
    rw [← intervalIntegral.integral_add,← intervalIntegral.integral_add,← intervalIntegral.integral_const_mul]
    --> ⊢ … = ∫ (x : ℝ) in 0..1, (∏ d, gZ A C (b d)) * (… + … + …)
    · congr 1; ext y; rw [hp,hX,show -(X*s)*(y^2/s)= -X*y^2 by field_simp]; /-> y : ℝ  ⊢ (∏ d, gZ A C (b d)) * rexp (-X * y ^ 2) * (p0 + p1 * y ^ 2 + p2 * (y ^ 2) ^ 2) = (∏ d, gZ A C (b d)) * (p0 * (y ^ (2 * 0) * rexp (-X * y ^ 2)) + p1 * (y ^ (2 * 1) * rexp (-X * y ^ 2)) + p2 * (y ^ (2 * 2) * rexp (-X * y ^ 2))) -/ ring
    --> ⊢ IntervalIntegrable (fun x => … + …) volume 0 1
    all_goals exact Continuous.intervalIntegrable (by fun_prop) _ _)
  --> q : … = (∏ d, gZ A C (b d)) * (p0 * boys 0 X + p1 * boys 1 X + p2 * boys 2 X)
  rw [mul_left_comm,← q,sqrt_div' _ pi_pos.le,sqrt_div' _ s0.le,sqrt_one]; /-> ⊢ … = 2 * (1 / √s / √π) * (√s * (√π / 2 * ∫ (a : Fin 3 → Vc n), FF A b u v a / √(rho w c a))) -/ field_simp
end
lemma mpflat {a b : ℕ} {ι} [Fintype ι] (e : ι ≃ Fin a × Fin b) : MeasurePreserving fun (x : Fin a → Vc b) i => x (e i).1 (e i).2 := by
  refine ⟨by fun_prop,(Measure.pi_eq fun s hs => ?_).symm⟩
  --> s : ι → Set ℝ;  hs : ∀ (i : ι), MeasurableSet (s i)
  --> ⊢ (Measure.map (fun x i => x (e i).1 (e i).2) volume) (Set.univ.pi s) = ∏ i, volume (s i)
  rw [Measure.map_apply (by fun_prop) (.univ_pi hs),← e.symm.prod_comp,Fintype.prod_prod_type]
  --> ⊢ volume ((fun x i => x (e i).1 (e i).2) ⁻¹' Set.univ.pi s) = ∏ x, ∏ y, volume (s (e.symm (x, y)))
  simp only [← volume_pi_pi]; congr 1; ext x
  --> x : Fin a → Vc b
  --> ⊢ x ∈ (fun x i => x (e i).1 (e i).2) ⁻¹' Set.univ.pi s ↔ x ∈ Set.univ.pi fun i => Set.univ.pi fun i_1 => s (e.symm (i, i_1))
  simp only [Set.mem_preimage,Set.mem_univ_pi]; rw [e.forall_congr_left]; /-> ⊢ (∀ (b_1 : Fin a × Fin b), x (e (e.symm b_1)).1 (e (e.symm b_1)).2 ∈ s (e.symm b_1)) ↔ ∀ (i : Fin a) (i_1 : Fin b), x i i_1 ∈ s (e.symm (i, i_1)) -/ simp
def trp {n} (x : Fin n → Space) : Fin 3 → Vc n := fun d i => x i d
lemma mptr {n} : MeasurePreserving (trp (n:=n)) := by
  have a := MeasurePreserving.symm (MeasurableEquiv.curry (Fin 3) (Fin n) ℝ).symm (mpflat (Equiv.refl _))
  --> a : MeasurePreserving (⇑(MeasurableEquiv.curry (Fin 3) (Fin n) ℝ).symm.symm) volume volume
  exact (a.comp (mpflat (Equiv.prodComm (Fin 3) (Fin n)))).comp (volume_preserving_pi fun _ : Fin n => PiLp.volume_preserving_ofLp (Fin 3))
lemma nrm (x : Space) : ‖x‖=√(∑ d, x d^2) := by simp [EuclideanSpace.norm_eq]
lemma nrm2 (x : Space) : ‖x‖^2=∑ d, x d^2 := by rw [nrm,sq_sqrt (by positivity)]

end
noncomputable section
open MeasureTheory Real Matrix
open Numerics (boys)
section
variable {n : ℕ} {A B C : Mx n}
def m2 (C : Mx n) (b : Vc n) (u v : Af n) := af u (C *ᵥ b)*af v (C *ᵥ b)+cv C u v/2
lemma K2 (h : A.PosDef) (k : A*C=1) (b u v) : HI (fun x => af u x*af v x*gau A b x) (m2 C b u v*gZ A C b) := (J2 h k b u v).cg (by simp) rfl
lemma K4 (h : A.PosDef) (k : A*C=1) (b u v w z) : HI (fun x => af u x*af v x*af w x*af z x*gau A b x) ((m2 C b u v*m2 C b w z+m2 C b u w*m2 C b v z+m2 C b u z*m2 C b v w-2*af u (C *ᵥ b)*af v (C *ᵥ b)*af w (C *ᵥ b)*af z (C *ᵥ b))*gZ A C b) := by
  have p := ((pol1 h k).m z).m w
  --> p : Pol A fun x => af w x * (af z x * 1)
  have h3 := stein h k v p (fun x => ((ld1 _ x).m z).m w) (J2 h k b w z) (((J1 h k b z).mul (cv C v w)).add ((J1 h k b w).mul (cv C v z))) (fun _ => by unfold cv; /-> ⊢ (w.1 ⬝ᵥ C *ᵥ v.1 * (af z x✝ * 1) + af w x✝ * (z.1 ⬝ᵥ C *ᵥ v.1 * 1 + af z x✝ * 0)) * gau A b x✝ = w.1 ⬝ᵥ C *ᵥ v.1 * (af z x✝ * 1 * gau A b x✝) + z.1 ⬝ᵥ C *ᵥ v.1 * (af w x✝ * 1 * gau A b x✝) -/ ring)
  --> h3 : HI (fun x => af v x * (af w x * (af z x * 1)) * gau A b x) (af v (C *ᵥ b) * ((af w (C *ᵥ b) * af z (C *ᵥ b) + cv C w z / 2) * gZ A C b) + (cv C v w * (af z (C *ᵥ b) * gZ A C b) + cv C v z * (af w (C *ᵥ b) * gZ A C b)) / 2)
  exact (stein h k u (p.m v) (fun x => (((ld1 _ x).m z).m w).m v) h3 ((((J2 h k b w z).mul (cv C u v)).add ((J2 h k b v z).mul (cv C u w))).add ((J2 h k b v w).mul (cv C u z))) (fun _ => by unfold cv; ring)).cg (fun _ => by ring) (by unfold m2; ring)
lemma gau_add (a b x) : gau (A+B) (a+b) x=gau A a x*gau B b x := by simp [gau,← exp_add,add_mulVec]; /-> ⊢ -(x ⬝ᵥ B *ᵥ x) + -(x ⬝ᵥ A *ᵥ x) + 2 * (a ⬝ᵥ x + b ⬝ᵥ x) = -(x ⬝ᵥ A *ᵥ x) + 2 * a ⬝ᵥ x + (-(x ⬝ᵥ B *ᵥ x) + 2 * b ⬝ᵥ x) -/ ring
def dg (A : Mx n) (a : Vc n) (u : Af n) (i) (x : Vc n) := (u.1 i+af u x*af ((-2:ℝ)•A i,2*a i) x)*gau A a x
def TK (A B C : Mx n) (a b : Vc n) (u v : Af n) := ∑ i,
  let p : Af n := ((-2:ℝ)•A i,2*a i); let q : Af n := ((-2:ℝ)•B i,2*b i); let m := m2 C (a+b)
  (u.1 i+m u p)*(v.1 i+m v q)+m v u*m q p+m u q*m v p-2*af u (C *ᵥ (a+b))*af v (C *ᵥ (a+b))*af p (C *ᵥ (a+b))*af q (C *ᵥ (a+b))
lemma KK (h : (A+B).PosDef) (k : (A+B)*C=1) (a b u v) : HI (fun x => ∑ i, dg A a u i x*dg B b v i x) (TK A B C a b u v*gZ (A+B) C (a+b)) := by
  rw [TK,Finset.sum_mul]; refine HI.sum _ fun i _ => ?_
  --> i : Fin n;  x✝ : i ∈ Finset.univ
  --> ⊢ HI (fun x => dg A a u i x * dg B b v i x) ((have p := (-2 • A i, 2 * a i); have q := (-2 • B i, 2 * b i); have m := m2 C (a + b); (u.1 i + m u p) * (v.1 i + m v q) + m v u * m q p + m u q * m v p - 2 * af u (C *ᵥ (a + b)) * af v (C *ᵥ (a + b)) * af p (C *ᵥ (a + b)) * af q (C *ᵥ (a + b))) * gZ (A + B) C (a + b))
  let p : Af n := ((-2:ℝ)•A i,2*a i); let q : Af n := ((-2:ℝ)•B i,2*b i)
  exact ((((K4 h k (a+b) v u q p).add ((K2 h k (a+b) u p).mul (v.1 i))).add ((K2 h k (a+b) v q).mul (u.1 i))).add ((J0 h k (a+b)).mul (u.1 i*v.1 i))).cg (fun x => by simp only [dg,gau_add,p,q]; ring) (by simp only [p,q]; ring)
end
abbrev X3 := Fin 3 → Space
def DD (f : X3 → ℝ) (i k : Fin 3) (x : X3) := fderiv ℝ f x (Pi.single i (EuclideanSpace.single k 1))
def kin (f g : X3 → ℝ) (x) := ∑ i, ∑ k, DD f i k x*DD g i k x
def en (E : ℝ) (f g : X3 → ℝ) (x) := kin f g x/2+(coulomb nuclei x-E)*(f x*g x)
def PI (E : ℝ) (f g : X3 → ℝ) (v : ℝ) := Integrable (fun x => f x*g x) ∧ Integrable (kin f g) ∧ HI (en E f g) v
def g3 (A : Mx 3) (b : Fin 3 → Vc 3) (u : Fin 3 → Af 3) (x : X3) := ∏ d, af (u d) (trp x d)*gau A (b d) (trp x d)
abbrev Sm (f : X3 → ℝ) := ContDiff ℝ (⊤:ℕ∞) f
lemma Sm.d {f} (h : Sm f) : Differentiable ℝ f := h.differentiable (by simp)
lemma g3s (A b u) : Sm (g3 A b u) := by unfold Sm g3 af gau trp mulVec dotProduct; /-> ⊢ ContDiff ℝ ↑⊤ fun x => ∏ d, (∑ i, (u d).1 i * (fun i => (x i).ofLp d) i + (u d).2) * rexp (-∑ i, (fun i => (x i).ofLp d) i * (fun x_1 => have i := x_1; ∑ i_1, (fun j => A i j) i_1 * (fun i => (x i).ofLp d) i_1) i + 2 * ∑ i, b d i * (fun i => (x i).ofLp d) i) -/ fun_prop
lemma g3d {A : Mx 3} (h : A.PosDef) (b u i k x) : DD (g3 A b u) i k x=dg A (b k) (u k) i (trp x k)*∏ d, if d=k then 1 else af (u d) (trp x d)*gau A (b d) (trp x d) := by
  rw [DD,← ((g3s A b u).d x).lineDeriv_eq_fderiv]
  --> ⊢ lineDeriv ℝ (g3 A b u) x (Pi.single i (EuclideanSpace.single k 1)) = …
  refine HasDerivAt.deriv (((HasDerivAt.mul_const ((ldg h (b k) (Pi.single i 1) (trp x k)).m (u k)) (∏ d, if d=k then 1 else af (u d) (trp x d)*gau A (b d) (trp x d))).congr_deriv ?_).congr_of_eventuallyEq (.of_forall fun t => ?_))
  --> ⊢ (((u k).1 ⬝ᵥ Pi.single i 1 * gau A (b k) (trp x k) + af (u k) (trp x k) * (2 * (b k ⬝ᵥ Pi.single i 1 - trp x k ⬝ᵥ A *ᵥ Pi.single i 1) * gau A (b k) (trp x k))) * …) = dg A (b k) (u k) i (trp x k) * ∏ d, if d = k then 1 else af (u d) (trp x d) * gau A (b d) (trp x d)
  · congr 1; rw [pdsym h]; simp [dg,af,mulVec]; /-> ⊢ (u k).1 i * gau A (b k) (trp x k) + ((u k).1 ⬝ᵥ trp x k + (u k).2) * (2 * (b k i - (fun j => A i j) ⬝ᵥ trp x k) * gau A (b k) (trp x k)) = ((u k).1 i + ((u k).1 ⬝ᵥ trp x k + (u k).2) * (-(2 * A i ⬝ᵥ trp x k) + 2 * b k i)) * gau A (b k) (trp x k) -/ ring
  --> t : ℝ
  --> ⊢ (fun t => g3 A b u (x + t • Pi.single i (EuclideanSpace.single k 1))) t = (fun y => (fun x => af (u k) x * gau A (b k) x) (trp x k + y • Pi.single i 1) * …) t
  · have e (d) : trp (x+t•(Pi.single i (EuclideanSpace.single k 1):X3)) d=if d=k then trp x k+t•Pi.single i 1 else trp x d := by
      ext j; /-> j : Fin 3  ⊢ trp … d j = (if d = k then trp x k + t • Pi.single i 1 else trp x d) j -/ by_cases a : d=k <;> by_cases b : j=i <;> simp [trp,a,b]
    simp only [g3,e,Fin.prod_univ_three]; fin_cases k <;> simp <;> ring
section
variable (A B C : Mx 3) (a b : Vc 3) (c : ℝ)
def uS (u v : Vc 3) := u ⬝ᵥ C *ᵥ v/2+c^2
def uK := ∑ i, A i ⬝ᵥ C *ᵥ B i
def uT (u v : Vc 3) := 2*uK A B C*uS C c u v+∑ i, ((u i-A i ⬝ᵥ C *ᵥ u)*(v i-B i ⬝ᵥ C *ᵥ v)+(B i ⬝ᵥ C *ᵥ u)*(A i ⬝ᵥ C *ᵥ v))
def uZ := 2*uK A B C+4*∑ i, (a i-A i ⬝ᵥ C *ᵥ (a+b))*(b i-B i ⬝ᵥ C *ᵥ (a+b))
def uW (i j : Fin 3) (y : ℝ) := C i i-y*C i j-y*(C j i-y*C j j)
def uV (u v u' v' : Vc 3) (bo : ℕ → ℝ → ℝ) (i j : Fin 3) (y z : ℝ) :=
  let x := ((C *ᵥ (a+b)) i-y*(C *ᵥ (a+b)) j-z)^2/uW C i j y
  let L (u v : Vc 3) := ((C *ᵥ u) i-y*(C *ᵥ u) j)*((C *ᵥ v) i-y*(C *ᵥ v) j)/(2*uW C i j y)
  uS C c u v*uS C c u' v'*boys 0 x-(uS C c u v*L u' v'+L u v*uS C c u' v')*bo 1 x+L u v*L u' v'*bo 2 x
def uH (u v u' v' : Vc 3) (E : ℝ) := (uT A B C c u v*uS C c u' v'+uS C c u v*uT A B C c u' v')/2+uS C c u v*uS C c u' v'*(uZ A B C a b/2-E)
def uF (H : ℝ) (V : Fin 3 → Fin 3 → ℝ → ℝ → ℝ) :=
  let V i j y z := 2*√(1/uW C i j y/π)*V i j y z
  H+V 1 0 1 0+V 2 0 1 0+V 2 1 1 0-∑ i, (7*V i i 0 (-0.175)+V i i 0 1.225)
def uP (d : ℝ) := √(π^3/d)^3*exp ((a+b) ⬝ᵥ C *ᵥ (a+b))
def g4 (u v : Vc 3) := g3 A ![0,0,a] ![(u,c),(v,c),(0,1)]
lemma coul3 (x : X3) : coulomb nuclei x=1/‖x 1-x 0‖+1/‖x 2-x 0‖+1/‖x 2-x 1‖-∑ i, (7/‖x i-!₂[0,0,-0.175]‖+1/‖x i-!₂[0,0,1.225]‖) := by
  simp [coulomb,nuclei,Fin.sum_univ_three,show Finset.Iio (0:Fin 3)=∅ by decide,show Finset.Iio (1:Fin 3)={0} by decide,show Finset.Iio (2:Fin 3)={0,1} by decide]; /-> ⊢ ‖x 1 - x 0‖⁻¹ + (‖x 2 - x 0‖⁻¹ + ‖x 2 - x 1‖⁻¹) = ‖x 1 - x 0‖⁻¹ + ‖x 2 - x 0‖⁻¹ + ‖x 2 - x 1‖⁻¹ -/ ring
variable {A B C}
lemma g4I (hA : A.PosDef) (hB : B.PosDef) (k : (A+B)*C=1) (u v u' v' E) : PI E (g4 A a c u u') (g4 B b c v v') (uP C a b (A+B).det*uF C (uH A B C a b c u v u' v' E) (uV C a b c u v u' v' boys)) := by
  have h := hA.add hB
  --> h : (A + B).PosDef
  let U : Fin 3 → Af 3 := ![(u,c),(u',c),(0,1)]
  let V : Fin 3 → Af 3 := ![(v,c),(v',c),(0,1)]
  let p : Fin 3 → Vc 3 := ![0,0,a]
  let q : Fin 3 → Vc 3 := ![0,0,b]
  have Z : ∏ d, gZ (A+B) C (p d+q d)=uP C a b (A+B).det := by simp [Fin.prod_univ_three,p,q,gZ,uP]; /-> ⊢ √(π ^ 3 / det (A + B)) * √(π ^ 3 / det (A + B)) * (√(π ^ 3 / det (A + B)) * rexp (a ⬝ᵥ C *ᵥ (a + b) + b ⬝ᵥ C *ᵥ (a + b))) = √(π ^ 3 / det (A + B)) ^ 3 * rexp (a ⬝ᵥ C *ᵥ (a + b) + b ⬝ᵥ C *ᵥ (a + b)) -/ ring
  have e (x) : g4 A a c u u' x*g4 B b c v v' x=FF (A+B) (fun d => p d+q d) V U (trp x) := by
    simp only [g4,g3,FF,gau_add,Fin.prod_univ_three,p,q,U,V]; ring
  have ms (u v) : m2 C 0 (v,c) (u,c)=uS C c u v := by simp [m2,af,cv,uS]; /-> ⊢ c * c + u ⬝ᵥ C *ᵥ v / 2 = u ⬝ᵥ C *ᵥ v / 2 + c ^ 2 -/ ring
  have m1 (b) : m2 C b (0,1) (0,1)=1 := by simp [m2,af,cv]
  have t1 (u v) : TK A B C 0 0 (u,c) (v,c)=uT A B C c u v := by
    simp [TK,uT,uK,uS,m2,af,cv,Fin.sum_univ_three,mulVec_smul,mulVec_neg]; ring
  have t2 : TK A B C a b (0,1) (0,1)=uZ A B C a b := by
    simp [TK,uZ,uK,m2,af,cv,Fin.sum_univ_three,mulVec_smul,mulVec_neg]; ring
  have S := ((HI.prod fun d => K2 h k (p d+q d) (V d) (U d)).comp mptr).cg e rfl
  --> S : HI (fun x => g4 A a c u u' x * g4 B b c v v' x) (∏ i, m2 C (p i + q i) (V i) (U i) * gZ (A + B) C (p i + q i))
  rw [Finset.prod_mul_distrib,Z] at S
  --> S : HI (fun x => g4 A a c u u' x * g4 B b c v v' x) ((∏ x, m2 C (p x + q x) (V x) (U x)) * uP C a b (det (A + B)))
  have T (l : Fin 3) := (HI.prod (f:=fun d x => if d=l then ∑ i, dg A (p d) (U d) i x*dg B (q d) (V d) i x else af (V d) x*af (U d) x*gau (A+B) (p d+q d) x) (a:=fun d => (if d=l then TK A B C (p d) (q d) (U d) (V d) else m2 C (p d+q d) (V d) (U d))*gZ (A+B) C (p d+q d)) fun d => by split_ifs; exacts [KK h k _ _ _ _,K2 h k _ _ _]).comp mptr
  --> T : ∀ (l : Fin 3), HI (fun x => ∏ i, if i = l then ∑ i_1, dg A (p i) (U i) i_1 (trp x i) * dg B (q i) (V i) i_1 (trp x i) else af (V i) (trp x i) * af (U i) (trp x i) * gau (A + B) (p i + q i) (trp x i)) (∏ i, (if i = l then TK A B C (p i) (q i) (U i) (V i) else m2 C (p i + q i) (V i) (U i)) * gZ (A + B) C (p i + q i))
  simp only [Finset.prod_mul_distrib,Z] at T
  --> T : ∀ (l : Fin 3), HI … ((∏ x, if x = l then TK A B C (p x) (q x) (U x) (V x) else m2 C (p x + q x) (V x) (U x)) * uP C a b (det (A + B)))
  replace T := (HI.sum .univ fun l _ => T l).cg (g:=kin (g4 A a c u u') (g4 B b c v v')) (fun x => by
    --> x : X3
    --> ⊢ kin (g4 A a c u u') (g4 B b c v v') x = ∑ i, ∏ i_1, if i_1 = i then ∑ i, dg A (p i_1) (U i_1) i (trp x i_1) * dg B (q i_1) (V i_1) i (trp x i_1) else af (V i_1) (trp x i_1) * af (U i_1) (trp x i_1) * gau (A + B) (p i_1 + q i_1) (trp x i_1)
    simp only [kin,g4,g3d hA,g3d hB,Fin.sum_univ_three,Fin.prod_univ_three,gau_add,p,q,U,V,Fin.reduceEq,if_true,if_false]; ring) rfl
  --> T : HI (kin (g4 A a c u u') (g4 B b c v v')) (∑ i, (∏ x, if x = i then TK A B C (p x) (q x) (U x) (V x) else m2 C (p x + q x) (V x) (U x)) * uP C a b (det (A + B)))
  have W (i j : Fin 3) (y z : ℝ) (ij : y=0 ∨ i≠j) : HI (fun x => g4 A a c u u' x*g4 B b c v v' x/‖x i-y•x j-!₂[0,0,z]‖) (uP C a b (A+B).det*(2*√(1/uW C i j y/π)*uV C a b c u v u' v' boys i j y z)) := by
    obtain ⟨w,hw⟩ : ∃ w : Vc 3, w=Pi.single i 1-y•Pi.single j 1 := ⟨_,rfl⟩
    have wd (x) : w ⬝ᵥ x=x i-y*x j := by simp [hw]
    have hs : uW C i j y=w ⬝ᵥ C *ᵥ w := by rw [wd]; /-> ⊢ uW C i j y = (C *ᵥ w) i - y * (C *ᵥ w) j -/ simp [hw,mulVec_sub,mulVec_smul,uW]
    have s0 : 0<uW C i j y := hs ▸ (pdinv h k).dotProduct_mulVec_pos (x:=w) (fun e => by have := congrFun e i; /-> e : w = 0;  this : w i = 0 i  ⊢ False -/ rcases ij with r|r <;> simp [hw,r] at this)
    let L (u v : Vc 3) := ((C *ᵥ u) i-y*(C *ᵥ u) j)*((C *ᵥ v) i-y*(C *ᵥ v) j)/(2*uW C i j y)
    refine ((Cou h k (fun d => p d+q d) V U w ![0,0,-z] hs s0 (X:=((C *ᵥ (a+b)) i-y*(C *ᵥ (a+b)) j-z)^2/uW C i j y) ?_ (uS C c u v*uS C c u' v') (-(uS C c u v*L u' v'+L u v*uS C c u' v')) (L u v*L u' v') ?_).comp mptr).cg (fun x => ?_) ?_
    --> ⊢ (rho w ![0, 0, -z] fun d => C *ᵥ (p d + q d)) = ((C *ᵥ (a + b)) i - y * (C *ᵥ (a + b)) j - z) ^ 2 / uW C i j y * uW C i j y
    · simp [rho,af,wd,Fin.sum_univ_three,p,q,s0.ne',sub_eq_add_neg]
    --> ⊢ ∀ (T : ℝ), ∏ d, QT C (p d + q d) (V d) (U d) (w, ![0, 0, -z] d) (T / uW C i j y) = uS C c u v * uS C c u' v' + -(uS C c u v * L u' v' + L u v * uS C c u' v') * T + L u v * L u' v' * T ^ 2
    · intro T; simp [Fin.prod_univ_three,QT,af,cv,wd,p,q,U,V,L,uS]; /-> T : ℝ  ⊢ (long) -/ ring
    --> x : Fin 3 → Space  ⊢ … = FF (A + B) (fun d => p d + q d) V U (trp x) / √(rho w ![0, 0, -z] (trp x))
    · rw [e,nrm]; /-> ⊢ … / √(∑ d, (x i - y • x j - !₂[0, 0, z]).ofLp d ^ 2) = FF (A + B) (fun d => p d + q d) V U (trp x) / √(rho w ![0, 0, -z] (trp x)) -/ simp [rho,af,wd,Fin.sum_univ_three,trp,sub_eq_add_neg]
    --> ⊢ uP C a b (det (A + B)) * … = (∏ d, gZ (A + B) C (p d + q d)) * (2 * √(1 / uW C i j y / π) * (uS C c u v * uS C c u' v' * boys 0 (((C *ᵥ (a + b)) i - y * (C *ᵥ (a + b)) j - z) ^ 2 / uW C i j y) + -(uS C c u v * L u' v' + L u v * uS C c u' v') * boys 1 (((C *ᵥ (a + b)) i - y * (C *ᵥ (a + b)) j - z) ^ 2 / uW C i j y) + L u v * L u' v' * boys 2 (((C *ᵥ (a + b)) i - y * (C *ᵥ (a + b)) j - z) ^ 2 / uW C i j y)))
    · rw [Z]; simp only [uV,L]; ring
  refine ⟨S.1,T.1,((((((T.mul (1/2)).sub (S.mul E)).add (W 1 0 1 0 (by simp))).add (W 2 0 1 0 (by simp))).add (W 2 1 1 0 (by simp))).sub (HI.sum .univ fun i _ => ((W i i 0 (-0.175) (by simp)).mul 7).add (W i i 0 1.225 (by simp)))).cg (fun x => ?_) ?_⟩
  --> x : X3  ⊢ (long)
  · simp only [en,coul3,Fin.sum_univ_three,one_smul,zero_smul,sub_zero,show (!₂[0,0,0]:Space)=0 by simp]; ring
  · simp only [uF,uH,Fin.sum_univ_three,Fin.prod_univ_three,Fin.reduceEq,if_true,if_false,p,q,U,V,Matrix.cons_val,add_zero,ms,m1,t1,t2]; ring
end
lemma smsum {ι} (s : Finset ι) (c : ι → ℝ) {f : ι → X3 → ℝ} (h : ∀ i, Sm (f i)) : Sm fun x => ∑ i∈s, c i*f i x := ContDiff.sum fun i _ => contDiff_const.mul (h i)
lemma PIs {ι} (s : Finset ι) (c : ι → ℝ) {f g : ι → X3 → ℝ} {v : ι → ι → ℝ} {E} (hf : ∀ i, Sm (f i)) (hg : ∀ i, Sm (g i)) (h : ∀ i∈s, ∀ j∈s, PI E (f i) (g j) (v i j)) : PI E (fun x => ∑ i∈s, c i*f i x) (fun x => ∑ i∈s, c i*g i x) (∑ i∈s, ∑ j∈s, c i*c j*v i j) := by
  have d {f : ι → X3 → ℝ} (hf : ∀ i, Sm (f i)) (a b x) : DD (fun x => ∑ i∈s, c i*f i x) a b x=∑ i∈s, c i*DD (f i) a b x := by
    rw [DD,(HasFDerivAt.fun_sum fun i _ => ((hf i).d x).hasFDerivAt.const_mul (c i)).fderiv]; /-> ⊢ (∑ i ∈ s, c i • fderiv ℝ (f i) x) (Pi.single a (EuclideanSpace.single b 1)) = ∑ i ∈ s, c i * DD (f i) a b x -/ simp [DD]
  refine ⟨((HI.sum s fun i a => HI.sum s fun j b => HI.mul ⟨(h i a j b).1,rfl⟩ (c i*c j)).cg (fun x => ?_) rfl).1,((HI.sum s fun i a => HI.sum s fun j b => HI.mul ⟨(h i a j b).2.1,rfl⟩ (c i*c j)).cg (fun x => ?_) rfl).1,(HI.sum s fun i a => HI.sum s fun j b => (h i a j b).2.2.mul (c i*c j)).cg (fun x => ?_) rfl⟩ <;>
  simp only [en,kin,d hf,d hg,Fin.sum_univ_three,Finset.sum_mul_sum] <;> (try simp only [Finset.mul_sum,Finset.sum_div,← Finset.sum_add_distrib]) <;>
  exact Finset.sum_congr rfl fun _ _ => Finset.sum_congr rfl fun _ _ => by ring
open Numerics (uA ub uu pm UE EU)
def mA (s n p : ℕ) : Mx 3 := fun i j => uA s n (pm p i) (pm p j)
def va (s n p : ℕ) : Vc 3 := fun i => ub s n (pm p i)
def vu (s n p f : ℕ) : Vc 3 := fun i => s*uu s n f (pm p i)
def g5 (s n p : ℕ) (x : X3) := ∑ f∈Finset.range (s+1), (-1)^f*g4 (mA s n p) (va s n p) (1-s) (vu s n p f) (vu s n p (1-f)) x
def cof (G : Mx 3) (i j : Fin 3) := G (i+1) (j+1)*G (i+2) (j+2)-G (i+1) (j+2)*G (i+2) (j+1)
def dt3 (G : Mx 3) := ∑ j, G 0 j*cof G 0 j
def iv3 (G : Mx 3) : Mx 3 := fun i j => cof G j i/dt3 G
lemma UEe (s n p m q) : UE s n p m q=
    let C := iv3 (mA s n p+mA s m q)
    uP C (va s n p) (va s m q) (dt3 (mA s n p+mA s m q))*uF C (∑ f∈Finset.range (s+1), ∑ e∈Finset.range (s+1), (-1)^(f+e)*uH (mA s n p) (mA s m q) C (va s n p) (va s m q) (1-s) (vu s n p f) (vu s m q e) (vu s n p (1-f)) (vu s m q (1-e)) (EU s)) fun i j y z => ∑ f∈Finset.range (s+1), ∑ e∈Finset.range (s+1), (-1)^(f+e)*uV C (va s n p) (va s m q) (1-s) (vu s n p f) (vu s m q e) (vu s n p (1-f)) (vu s m q (1-e)) (fun k x => if s=0 then 0 else boys k x) i j y z := by with_unfolding_all rfl
lemma g5s (s n p) : Sm (g5 s n p) := smsum _ _ fun _ => g3s _ _ _
lemma g5I {s n p m q} (hs : s<2) (hA : (mA s n p).PosDef) (hB : (mA s m q).PosDef) : PI (EU s) (g5 s n p) (g5 s m q) (UE s n p m q) := by
  have d (G) : dt3 G=G.det := by simp [dt3,cof,det_fin_three,Fin.sum_univ_three]; /-> ⊢ G 0 0 * (G 1 1 * G 2 2 - G 1 2 * G 2 1) + G 0 1 * (G 1 2 * G 2 0 - G 1 0 * G 2 2) + G 0 2 * (G 1 0 * G 2 1 - G 1 1 * G 2 0) = G 0 0 * G 1 1 * G 2 2 - G 0 0 * G 1 2 * G 2 1 - G 0 1 * G 1 0 * G 2 2 + G 0 1 * G 1 2 * G 2 0 + G 0 2 * G 1 0 * G 2 1 - G 0 2 * G 1 1 * G 2 0 -/ ring
  have k (G : Mx 3) (h : G.PosDef) : G*iv3 G=1 := by
    ext i j; simp only [mul_apply,iv3,d,← mul_div_assoc,← Finset.sum_div]; rw [div_eq_iff h.det_pos.ne']
    --> i j : Fin 3  ⊢ ∑ i_1, G i i_1 * cof G j i_1 = 1 i j * det G
    fin_cases i <;> fin_cases j <;> simp [cof,det_fin_three,Fin.sum_univ_three] <;> ring
  refine (congrArg (PI _ _ _) ?_).mp (PIs (Finset.range (s+1)) (fun f => (-1)^f) (fun _ => g3s _ _ _) (fun _ => g3s _ _ _) fun f _ e _ => g4I (va s n p) (va s m q) (1-s) hA hB (k _ (hA.add hB)) (vu s n p f) (vu s m q e) (vu s n p (1-f)) (vu s m q (1-e)) (EU s))
  rw [UEe,d]
  interval_cases s
  --> hs : 0 < 2;  hA : PosDef (mA 0 n p);  hB : PosDef (mA 0 m q)  ⊢ (long)
  · have z (n p f) : vu 0 n p f=0 := by ext; /-> x✝ : Fin 3  ⊢ vu 0 n p f x✝ = 0 x✝ -/ simp [vu]
    unfold uV; simp [z]
  --> hs : 1 < 2;  hA : PosDef (mA 1 n p);  hB : PosDef (mA 1 m q)  ⊢ (long)
  · simp only [uF,Finset.sum_range_succ,Finset.sum_range_zero,Fin.sum_univ_three,one_ne_zero,if_false]; ring

end
noncomputable section
open MeasureTheory Real Matrix
open Numerics (uA ub uu pm UE EU un uw uc psd)
def cut (x : X3) := smoothTransition (1-∑ i, ∑ d, x i d^2)
lemma cut_s : Sm cut := smoothTransition.contDiff.comp (by fun_prop)
lemma cut_c : HasCompactSupport cut := by
  refine .intro (isCompact_closedBall 0 1) fun x h => smoothTransition.zero_of_nonpos ?_
  --> x : X3;  h : x ∉ Metric.closedBall 0 1  ⊢ 1 - ∑ i, ∑ d, (x i).ofLp d ^ 2 ≤ 0
  simp only [mem_closedBall_zero_iff,pi_norm_le_iff_of_nonneg zero_le_one,not_forall,not_le] at h
  --> h : ∃ x_1, 1 < ‖x x_1‖
  obtain ⟨i,h⟩ := h
  --> i : Fin 3;  h : 1 < ‖x i‖
  simp only [← nrm2]
  --> ⊢ 1 - ∑ x_1, ‖x x_1‖ ^ 2 ≤ 0
  nlinarith [Finset.single_le_sum (fun j _ => sq_nonneg ‖x j‖) (Finset.mem_univ i)]
lemma cutoff {f E v} (s : Sm f) (h : PI E f f v) (v0 : v<0) : ∃ t : ℝ, t≠0 ∧ ∫ x, en E (fun x => cut (t•x)*f x) (fun x => cut (t•x)*f x) x<0 := by
  have d (t : ℝ) (i k x) : DD (fun x => cut (t•x)*f x) i k x=cut (t•x)*DD f i k x+f x*(t*DD cut i k (t•x)) := by
    have : HasFDerivAt (fun x => cut (t•x)) _ x := (cut_s.d _).hasFDerivAt.comp x ((hasFDerivAt_id x).const_smul t)
    --> this : HasFDerivAt (fun x => cut (t • x)) (fderiv ℝ cut (t • x) ∘SL (t • ContinuousLinearMap.id ℝ X3)) x
    rw [DD,(this.fun_mul (s.d x).hasFDerivAt).fderiv]; /-> ⊢ (cut (t • x) • fderiv ℝ f x + f x • fderiv ℝ cut (t • x) ∘SL (t • ContinuousLinearMap.id ℝ X3)) (Pi.single i (EuclideanSpace.single k 1)) = … -/ simp [DD]
  have dc {f} (s : Sm f) (i k) : Continuous (DD f i k) := (s.continuous_fderiv (by simp)).clm_apply continuous_const
  have c1 := dc s; have c2 := dc cut_s; have c3 := s.continuous; have c4 := cut_s.continuous
  --> c1 : ∀ (i k : Fin 3), Continuous (DD f i k);  c2 : ∀ (i k : Fin 3), Continuous (DD cut i k)
  --> c3 : Continuous f;  c4 : Continuous cut
  obtain ⟨B,hB⟩ := HasCompactSupport.exists_bound_of_continuous (f:=kin cut cut) ((cut_c.fderiv ℝ).mono fun x a b => a (by simp [kin,DD,b])) (by unfold kin; /-> ⊢ Continuous fun x => ∑ i, ∑ k, DD cut i k x * DD cut i k x -/ fun_prop)
  --> B : ℝ;  hB : ∀ (x : X3), ‖kin cut cut x‖ ≤ B
  have k0 (f x) : 0≤kin f f x := by simp only [kin,← sq]; /-> ⊢ 0 ≤ ∑ x_1, ∑ x_2, DD f x_1 x_2 x ^ 2 -/ positivity
  have I : Integrable fun x => (coulomb nuclei x-E)*(f x*f x) := (h.2.2.1.sub (h.2.1.div_const 2)).congr (.of_forall fun x => by simp [en])
  have C : ContinuousAt (fun t : ℝ => ∫ x, en E (fun x => cut (t•x)*f x) (fun x => cut (t•x)*f x) x) 0 := by
    refine continuousAt_of_dominated (.of_forall fun t => ?_) ?_ ((h.2.1.add (h.1.const_mul B)).add I.abs) (.of_forall fun x => ?_)
    --> t : ℝ  ⊢ AEStronglyMeasurable (en E (fun x => cut (t • x) * f x) fun x => cut (t • x) * f x) volume
    · unfold en; simp only [kin,d,coul3]; /-> ⊢ AEStronglyMeasurable (fun x => (∑ x_1, ∑ x_2, (cut (t • x) * DD f x_1 x_2 x + f x * (t * DD cut x_1 x_2 (t • x))) * (cut (t • x) * DD f x_1 x_2 x + f x * (t * DD cut x_1 x_2 (t • x)))) / 2 + (1 / ‖x 1 - x 0‖ + 1 / ‖x 2 - x 0‖ + 1 / ‖x 2 - x 1‖ - ∑ i, (7 / ‖x i - !₂[0, 0, -0.175]‖ + 1 / ‖x i - !₂[0, 0, 1.225]‖) - E) * (cut (t • x) * f x * (cut (t • x) * f x))) volume -/ exact Measurable.aestronglyMeasurable (by fun_prop)
    --> ⊢ ∀ᶠ (x : ℝ) in nhds 0, ∀ᵐ (a : X3), ‖en E (fun x_1 => cut (x • x_1) * f x_1) (fun x_1 => cut (x • x_1) * f x_1) a‖ ≤ ((kin f f + fun x => B * (f x * f x)) + fun a => |(coulomb nuclei a - E) * (f a * f a)|) a
    · filter_upwards [Ioo_mem_nhds (show (-1:ℝ)<0 by simp) one_pos] with t ht
      --> t : ℝ;  ht : t ∈ Set.Ioo (-1) 1
      --> ⊢ ∀ᵐ (a : X3), ‖en E (fun x => cut (t • x) * f x) (fun x => cut (t • x) * f x) a‖ ≤ …
      refine .of_forall fun x => ?_
      --> x : X3  ⊢ ‖en E (fun x => cut (t • x) * f x) (fun x => cut (t • x) * f x) x‖ ≤ … x
      have a : cut (t•x)^2≤1 := pow_le_one₀ (smoothTransition.nonneg _) (smoothTransition.le_one _)
      have b : t^2*kin cut cut (t•x)≤B := (mul_le_of_le_one_left (k0 _ _) (by nlinarith [ht.1,ht.2])).trans (le_of_abs_le (hB _))
      have c : kin (fun x => cut (t•x)*f x) (fun x => cut (t•x)*f x) x≤2*cut (t•x)^2*kin f f x+2*f x^2*t^2*kin cut cut (t•x) := by
        simp only [kin,d,Finset.mul_sum,← Finset.sum_add_distrib]
        --> ⊢ ∑ x_1, ∑ x_2, (cut (t • x) * DD f x_1 x_2 x + f x * (t * DD cut x_1 x_2 (t • x))) * (cut (t • x) * DD f x_1 x_2 x + f x * (t * DD cut x_1 x_2 (t • x))) ≤ ∑ x_1, ∑ x_2, (2 * cut (t • x) ^ 2 * (DD f x_1 x_2 x * DD f x_1 x_2 x) + 2 * f x ^ 2 * t ^ 2 * (DD cut x_1 x_2 (t • x) * DD cut x_1 x_2 (t • x)))
        exact Finset.sum_le_sum fun i _ => Finset.sum_le_sum fun k _ => by linarith [sq_nonneg (cut (t•x)*DD f i k x-f x*(t*DD cut i k (t•x)))]
      simp only [Pi.add_apply,en,norm_eq_abs,abs_le]
      --> ⊢ -(kin f f x + B * (f x * f x) + |(coulomb nuclei x - E) * (f x * f x)|) ≤ kin (fun x => cut (t • x) * f x) (fun x => cut (t • x) * f x) x / 2 + (coulomb nuclei x - E) * (cut (t • x) * f x * (cut (t • x) * f x)) ∧ kin (fun x => cut (t • x) * f x) (fun x => cut (t • x) * f x) x / 2 + (coulomb nuclei x - E) * (cut (t • x) * f x * (cut (t • x) * f x)) ≤ kin f f x + B * (f x * f x) + |(coulomb nuclei x - E) * (f x * f x)|
      have := mul_le_of_le_one_left (k0 f x) a
      --> this : cut (t • x) ^ 2 * kin f f x ≤ kin f f x
      have := mul_le_of_le_one_left (abs_nonneg ((coulomb nuclei x-E)*(f x*f x))) a
      --> this : cut (t • x) ^ 2 * |(coulomb nuclei x - E) * (f x * f x)| ≤ |(coulomb nuclei x - E) * (f x * f x)|
      have := mul_le_mul_of_nonneg_left b (sq_nonneg (f x))
      --> this : f x ^ 2 * (t ^ 2 * kin cut cut (t • x)) ≤ f x ^ 2 * B
      have := mul_le_mul_of_nonneg_left (le_abs_self ((coulomb nuclei x-E)*(f x*f x))) (sq_nonneg (cut (t•x)))
      --> this : cut (t • x) ^ 2 * ((coulomb nuclei x - E) * (f x * f x)) ≤ cut (t • x) ^ 2 * |(coulomb nuclei x - E) * (f x * f x)|
      have := mul_le_mul_of_nonneg_left (neg_abs_le ((coulomb nuclei x-E)*(f x*f x))) (sq_nonneg (cut (t•x)))
      --> this : cut (t • x) ^ 2 * -… ≤ cut (t • x) ^ 2 * ((coulomb nuclei x - E) * (f x * f x))
      have := k0 (fun x => cut (t•x)*f x) x
      --> this : 0 ≤ kin (fun x => cut (t • x) * f x) (fun x => cut (t • x) * f x) x
      constructor <;> linarith
    --> x : X3
    --> ⊢ ContinuousAt (fun x_1 => en E (fun x => cut (x_1 • x) * f x) (fun x => cut (x_1 • x) * f x) x) 0
    · simp only [en,kin,d]; /-> ⊢ ContinuousAt (fun x_1 => (∑ x_2, ∑ x_3, (cut (x_1 • x) * DD f x_2 x_3 x + f x * (x_1 * DD cut x_2 x_3 (x_1 • x))) * (cut (x_1 • x) * DD f x_2 x_3 x + f x * (x_1 * DD cut x_2 x_3 (x_1 • x)))) / 2 + (coulomb nuclei x - E) * (cut (x_1 • x) * f x * (cut (x_1 • x) * f x))) 0 -/ exact Continuous.continuousAt (by fun_prop)
  have := C.eventually_lt continuousAt_const (g:=fun _ => 0) (by simpa [cut,h.2.2.2] using v0)
  --> this : ∀ᶠ (x : ℝ) in nhds 0, ∫ (x_1 : X3), en E (fun x_2 => cut (x • x_2) * f x_2) (fun x_2 => cut (x • x_2) * f x_2) x_1 < 0
  exact ((eventually_mem_nhdsWithin (s:={(0:ℝ)}ᶜ) (a:=0)).and (nhdsWithin_le_nhds this)).exists
def Sys (s : ℕ) : Particles 3 := (molecule 3 2 nuclei).restrict fun ψ => PureSpin 2 ψ ∧ HasAxialMomentum 0 ψ ∧ HasSign (fun r => !₂[r 0,-r 1,r 2]) ((-1)^s) ψ
lemma Sys_en (s f) (E : ℝ) : (Sys s).energy f=∫ x, en E f f x+(E+5)*f x^2 := by
  have : nuclearRepulsion nuclei=5 := by norm_num [nuclearRepulsion,nuclei,nrm,Fin.sum_univ_succ,Matrix.cons_val_two]
  unfold Particles.energy; congr 1; ext x
  --> x : Fin 3 → Space
  --> ⊢ kinetic (Sys s).mass f x + (Sys s).potential x * f x ^ 2 = en E f f x + (E + 5) * f x ^ 2
  simp only [Sys,Particles.restrict,molecule,this,en,kin,DD,kinetic,Fin.sum_univ_three]; ring
def Sy (s : ℕ) (f : X3 → ℝ) := (∀ x, f (x∘Equiv.swap 0 1)= -f x) ∧ (∀ x, f x=f (x∘Equiv.swap 0 2)+f (x∘Equiv.swap 1 2)) ∧ (∀ t x, f (rotateAboutZ t∘x)=f x) ∧ HasSign (fun r => !₂[r 0,-r 1,r 2]) ((-1)^s) f
lemma Sy.al {s f} (h : Sy s f) : (Sys s).Allowed f := by
  refine ⟨fun i j => ?_,fun j hj x => ?_,fun t x => by simp [h.2.2.1,two_mul],h.2.2.2⟩
  --> i j : Fin 3  ⊢ i ≠ j → (↑i < 2 ↔ ↑j < 2) → ∀ (x : Fin 3 → Space), f (x ∘ ⇑(Equiv.swap i j)) = -f x
  · fin_cases i <;> fin_cases j <;> simp [Equiv.swap_comm (1:Fin 3) 0,h.1]
  --> j : Fin 3;  hj : 2 ≤ ↑j;  x : Fin 3 → Space  ⊢ f x = ∑ i with ↑i < 2, f (x ∘ ⇑(Equiv.swap i j))
  · obtain rfl : j=2 := by omega
    --> ⊢ f x = ∑ i with ↑i < 2, f (x ∘ ⇑(Equiv.swap i 2))
    rw [Finset.sum_filter,Fin.sum_univ_three]; /-> ⊢ f x = ((if ↑0 < 2 then f (x ∘ ⇑(Equiv.swap 0 2)) else 0) + if ↑1 < 2 then f (x ∘ ⇑(Equiv.swap 1 2)) else 0) + if ↑2 < 2 then f (x ∘ ⇑(Equiv.swap 2 2)) else 0 -/ simpa using h.2.1 x
lemma rotip (t) (x y : Space) : ∑ d, rotateAboutZ t x d*rotateAboutZ t y d=∑ d, x d*y d := by
  simp [rotateAboutZ,Fin.sum_univ_three]; /-> ⊢ (cos t * x.ofLp 0 - sin t * x.ofLp 1) * (cos t * y.ofLp 0 - sin t * y.ofLp 1) + (sin t * x.ofLp 0 + cos t * x.ofLp 1) * (sin t * y.ofLp 0 + cos t * y.ofLp 1) = x.ofLp 0 * y.ofLp 0 + x.ofLp 1 * y.ofLp 1 -/ linear_combination (x 0*y 0+x 1*y 1)*sin_sq_add_cos_sq t
lemma upA {f E v s} (sm : Sm f) (y : Sy s f) (h : PI E f f v) (v0 : v<0) : ∃ g, (Sys s).IsState g ∧ (Sys s).energy g≤E+5 := by
  obtain ⟨t,t0,ht⟩ := cutoff sm h v0
  --> t : ℝ;  t0 : t ≠ 0
  --> ht : ∫ (x : X3), en E (fun x => cut (t • x) * f x) (fun x => cut (t • x) * f x) x < 0
  have Y (c : ℝ) : Sy s fun x => c*(cut (t•x)*f x) := by
    have a (e : Equiv.Perm (Fin 3)) (x : X3) : cut (t•(x∘e))=cut (t•x) := by unfold cut; congr 2; /-> ⊢ ∑ i, ∑ d, ((t • x ∘ ⇑e) i).ofLp d ^ 2 = ∑ i, ∑ d, ((t • x) i).ofLp d ^ 2 -/ exact Equiv.sum_comp e fun i => ∑ d, (t•x) i d^2
    refine ⟨fun x => by simp [a,y.1],fun x => by simp only [a]; rw [y.2.1 x]; ring,fun r x => ?_,fun x => ?_⟩
    --> r : ℝ;  x : Fin 3 → Space
    --> ⊢ (fun x => c * (cut (t • x) * f x)) (rotateAboutZ r ∘ x) = (fun x => c * (cut (t • x) * f x)) x
    · simp only [y.2.2.1,cut,Pi.smul_apply,PiLp.smul_apply,smul_eq_mul,mul_pow,← Finset.mul_sum]; /-> ⊢ c * ((1 - t ^ 2 * ∑ i, ∑ i_1, ((rotateAboutZ r ∘ x) i).ofLp i_1 ^ 2).smoothTransition * f x) = c * ((1 - t ^ 2 * ∑ i, ∑ i_1, (x i).ofLp i_1 ^ 2).smoothTransition * f x) -/ simp only [sq,Function.comp,rotip]
    --> x : Fin 3 → Space
    --> ⊢ (fun x => c * (cut (t • x) * f x)) ((fun r => !₂[r.ofLp 0, -r.ofLp 1, r.ofLp 2]) ∘ x) = (-1) ^ s * (fun x => c * (cut (t • x) * f x)) x
    · simp [y.2.2.2 x,cut,Fin.sum_univ_three]; ring
  set g := fun x => cut (t•x)*f x
  have gs : Sm g := (cut_s.comp (by fun_prop)).mul sm
  have gc : HasCompactSupport g := (cut_c.comp_smul t0).mul_right
  change ∀ c : ℝ, Sy s fun x => c*g x at Y
  clear_value g
  have g2 : HasCompactSupport fun x => g x^2 := gc.comp_left (g:=(·^2)) (by simp)
  have c2 : Continuous fun x => g x^2 := gs.continuous.pow 2
  obtain ⟨x,hx⟩ : ∃ x, g x≠0 := by by_contra! e; /-> e : ∀ (x : X3), g x = 0  ⊢ False -/ simp [funext e,en,kin,DD] at ht
  have N : 0<∫ x, g x^2 := c2.integral_pos_of_hasCompactSupport_nonneg_nonzero g2 (fun _ => sq_nonneg _) (pow_ne_zero 2 hx)
  obtain ⟨c,hc⟩ : ∃ c : ℝ, c^2*∫ x, g x^2=1 := ⟨√(∫ x, g x^2)⁻¹,by rw [sq_sqrt (by positivity)]; /-> ⊢ (∫ (x : X3), g x ^ 2)⁻¹ * ∫ (x : X3), g x ^ 2 = 1 -/ field_simp⟩
  have n : HI (fun x => (c*g x)^2) 1 := (HI.mul ⟨c2.integrable_of_hasCompactSupport g2,rfl⟩ (c^2)).cg (fun _ => by ring) hc.symm
  refine ⟨_,⟨contDiff_const.mul gs,gc.mul_left,(Y c).al,n.2⟩,?_⟩
  --> ⊢ ((Sys s).energy fun x => c * g x) ≤ E + 5
  have e := (HI.mul ⟨.of_integral_ne_zero ht.ne,rfl⟩ (c^2)).cg (g:=en E (fun x => c*g x) fun x => c*g x) (fun x => by simp [en,kin,DD,fderiv_const_mul (gs.d x),Fin.sum_univ_three]; ring) rfl
  --> e : HI (en E (fun x => c * g x) fun x => c * g x) (c ^ 2 * ∫ (x : X3), en E g g x)
  rw [Sys_en _ _ E,(e.add (n.mul (E+5))).2]; /-> ⊢ (c ^ 2 * ∫ (x : X3), en E g g x) + (E + 5) * 1 ≤ E + 5 -/ nlinarith [sq_nonneg c]
lemma g4e (A a c u v x) : g4 A a c u v x=(∑ i, u i*x i 0+c)*(∑ i, v i*x i 1+c)*exp (2*∑ i, a i*x i 2-∑ i, ∑ j, A i j*∑ d, x i d*x j d) := by
  simp only [g4,g3,Finset.prod_mul_distrib,gau,← exp_sum]; congr 1
  --> ⊢ ∏ x_1, af (![(u, c), (v, c), (0, 1)] x_1) (trp x x_1) = (∑ x_1, u x_1 * (x x_1).ofLp 0 + c) * (∑ x_1, v x_1 * (x x_1).ofLp 1 + c)
  · simp [Fin.prod_univ_three,af,trp,dotProduct]
  --> ⊢ rexp (∑ x_1, (-(trp x x_1 ⬝ᵥ A *ᵥ trp x x_1) + 2 * ![0, 0, a] x_1 ⬝ᵥ trp x x_1)) = rexp (2 * ∑ x_1, a x_1 * (x x_1).ofLp 2 - ∑ x_1, ∑ x_2, A x_1 x_2 * ∑ x_3, (x x_1).ofLp x_3 * (x x_2).ofLp x_3)
  · simp [Fin.sum_univ_three,trp,dotProduct,mulVec]; ring
open Finset in
theorem upper {s} (hs : s<2) (h1 : ∀ n<un s, ∀ i<3, ∀ j<3, uA s n i j=uA s n j i) (h2 : ∀ n<un s, psd 3 fun i j => uA s n i j-if i=j then 0.000001 else 0)
    (h3 : ∑ n∈range (un s), ∑ p∈range 4, ∑ m∈range (un s), ∑ q∈range 4, uw s n p*uw s m q*UE s n p m q<0) : ∃ g, (Sys s).IsState g ∧ (Sys s).energy g≤EU s+5 := by
  have pd (a) (h : a∈range (un s)×ˢrange 4) : (mA s a.1 a.2).PosDef := by
    obtain ⟨n,p⟩ := a; simp only [mem_product,mem_range] at h; obtain ⟨hn,hp⟩ := h
    --> n p : ℕ;  hn : n < un s;  hp : p < 4  ⊢ PosDef (mA s (n, p).1 (n, p).2)
    have : (mA s n 0).PosDef := by
      refine .of_dotProduct_mulVec_pos (by ext i j; exact h1 n hn j j.2 i i.2) fun x hx => ?_
      --> x : Fin 3 → ℝ;  hx : x ≠ 0  ⊢ 0 < star x ⬝ᵥ mA s n 0 *ᵥ x
      have a := h2 n hn fun i => if i=0 then x 0 else if i=1 then x 1 else x 2
      --> a : 0 ≤ ∑ i ∈ range 3, ∑ j ∈ range 3, (if i = 0 then x 0 else if i = 1 then x 1 else x 2) * (fun i j => uA s n i j - if i = j then 1e-6 else 0) i j * if j = 0 then x 0 else if j = 1 then x 1 else x 2
      have b := dotProduct_star_self_pos_iff.2 hx
      --> b : 0 < star x ⬝ᵥ x
      simp [sum_range_succ,dotProduct,mulVec,Fin.sum_univ_three,mA,pm] at a b ⊢; linarith
    have l : ∀ p<4, ∀ i : Fin 3, pm p i<3 := by decide
    have j : ∀ p<4, ∀ i j : Fin 3, pm p i=pm p j → i=j := by decide
    exact this.submatrix (e:=fun i : Fin 3 => ⟨_,l p hp i⟩) fun a b e => j p hp a b (congrArg Fin.val e)
  refine upA (smsum _ _ fun _ => g5s _ _ _) ?_ (PIs _ (fun a : ℕ×ℕ => uw s a.1 a.2) (fun _ => g5s _ _ _) (fun _ => g5s _ _ _) fun a ha b hb => g5I hs (pd a ha) (pd b hb)) (by simpa only [sum_product] using h3)
  --> ⊢ Sy s fun x => ∑ i ∈ range (un s) ×ˢ range 4, uw s i.1 i.2 * g5 s i.1 i.2 x
  have e (n) : ∃ F : Space → Space → Space → ℝ, ∀ x, g5 s n 0 x=F (x 0) (x 1) (x 2) ∧ g5 s n 1 x=F (x 2) (x 1) (x 0) ∧ g5 s n 2 x=F (x 1) (x 0) (x 2) ∧ g5 s n 3 x=F (x 2) (x 0) (x 1) := by
    refine ⟨fun a b c => g5 s n 0 ![a,b,c],fun x => ⟨?_,?_,?_,?_⟩⟩ <;> refine sum_congr rfl fun f _ => congrArg _ ?_ <;> rw [g4e,g4e] <;>
    refine congrArg₂ _ (congrArg₂ _ ?_ ?_) (congrArg _ ?_) <;> simp [Fin.sum_univ_three,mA,va,vu,pm] <;> ring
  choose F e using e
  --> F : ℕ → Space → Space → Space → ℝ
  --> e : ∀ (n : ℕ) (x : X3), g5 s n 0 x = F n (x 0) (x 1) (x 2) ∧ g5 s n 1 x = F n (x 2) (x 1) (x 0) ∧ g5 s n 2 x = F n (x 1) (x 0) (x 2) ∧ g5 s n 3 x = F n (x 2) (x 0) (x 1)
  refine ⟨fun x => ?_,fun x => ?_,fun t x => ?_,fun x => ?_⟩
  --> x : Fin 3 → Space
  --> ⊢ (fun x => …) (x ∘ ⇑(Equiv.swap 0 1)) = -(fun x => ∑ i ∈ range (un s) ×ˢ range 4, uw s i.1 i.2 * g5 s i.1 i.2 x) x
  iterate 2
    simp only [sum_product,sum_range_succ,sum_range_zero,← sum_neg_distrib,← sum_add_distrib]
    refine sum_congr rfl fun n _ => ?_
    simp [e,uw,Equiv.swap_apply_def]; ring
  --> t : ℝ;  x : Fin 3 → Space
  --> ⊢ (fun x => …) (rotateAboutZ t ∘ x) = (fun x => ∑ i ∈ range (un s) ×ˢ range 4, uw s i.1 i.2 * g5 s i.1 i.2 x) x
  · refine sum_congr rfl fun a _ => congrArg _ ?_
    --> a : ℕ × ℕ;  x✝ : a ∈ range (un s) ×ˢ range 4  ⊢ g5 s a.1 a.2 (rotateAboutZ t ∘ x) = g5 s a.1 a.2 x
    simp only [g5,g4e,Function.comp,rotip,show ∀ y, rotateAboutZ t y 2=y 2 from fun _ => rfl]
    generalize rexp _=z
    --> z : ℝ
    --> ⊢ ∑ x_1 ∈ range (s + 1), (-1) ^ x_1 * ((∑ x_2, vu s a.1 a.2 x_1 x_2 * (rotateAboutZ t (x x_2)).ofLp 0 + (1 - ↑s)) * (∑ x_2, vu s a.1 a.2 (1 - x_1) x_2 * (rotateAboutZ t (x x_2)).ofLp 1 + (1 - ↑s)) * z) = ∑ x_1 ∈ range (s + 1), (-1) ^ x_1 * ((∑ x_2, vu s a.1 a.2 x_1 x_2 * (x x_2).ofLp 0 + (1 - ↑s)) * (∑ x_2, vu s a.1 a.2 (1 - x_1) x_2 * (x x_2).ofLp 1 + (1 - ↑s)) * z)
    have := sin_sq_add_cos_sq t
    --> this : sin t ^ 2 + cos t ^ 2 = 1
    clear * - this hs
    interval_cases s <;> simp [vu,sum_range_succ,Fin.sum_univ_three,rotateAboutZ]; /-> hs : 1 < 2  ⊢ (long) -/ grind
  --> x : Fin 3 → Space
  --> ⊢ (fun x => …) ((fun r => !₂[r.ofLp 0, -r.ofLp 1, r.ofLp 2]) ∘ x) = (-1) ^ s * (fun x => ∑ i ∈ range (un s) ×ˢ range 4, uw s i.1 i.2 * g5 s i.1 i.2 x) x
  · simp only [mul_sum]; refine sum_congr rfl fun a _ => ?_
    --> a : ℕ × ℕ;  x✝ : a ∈ range (un s) ×ˢ range 4
    --> ⊢ uw s a.1 a.2 * g5 s a.1 a.2 … = (-1) ^ s * (uw s a.1 a.2 * g5 s a.1 a.2 x)
    interval_cases s <;> simp [g5,g4e,vu,sum_range_succ,Fin.sum_univ_three]; generalize rexp _=z; ring

end
noncomputable section
open MeasureTheory Real
notation "Fn" => Space → ℝ
abbrev LL (f : Fn) := MemLp f 2 volume
lemma LL.im {f g : Fn} (h : LL f) (k : LL g) : Integrable fun x => f x*g x := MemLp.integrable_mul h k
lemma ne0 : ∀ᵐ x : Space, x≠0 := by simp [ae_iff]
lemma Lexp {k : ℝ} (h : 0<k) (n : ℕ) : LL fun x => ‖x‖^n/‖x‖*exp (-k*‖x‖) := by
  refine (memLp_two_iff_integrable_sq (Measurable.aestronglyMeasurable (by fun_prop))).2 ?_
  --> ⊢ Integrable (fun x => (‖x‖ ^ n / ‖x‖ * rexp (-k * ‖x‖)) ^ 2) volume
  refine (integrable_fun_norm_addHaar volume (f:=fun r => (r^n/r*exp (-k*r))^2)).2 ?_
  --> ⊢ IntegrableOn (fun y => y ^ (Module.finrank ℝ Space - 1) • (y ^ n / y * rexp (-k * y)) ^ 2) (Set.Ioi 0) volume
  refine (integrableOn_rpow_mul_exp_neg_mul_rpow (p:=1) (s:=(2*n:ℕ)) (b:=2*k) (neg_one_lt_zero.trans_le (by positivity)) one_pos (by positivity)).congr_fun (fun r (hr : 0<r) => ?_) measurableSet_Ioi
  --> r : ℝ;  hr : 0 < r
  --> ⊢ (fun x => x ^ ↑(2 * n) * rexp (-(2 * k) * x ^ 1)) r = r ^ (Module.finrank ℝ Space - 1) • (r ^ n / r * rexp (-k * r)) ^ 2
  simp only [rpow_natCast,rpow_one,finrank_euclideanSpace_fin,smul_eq_mul]
  --> ⊢ r ^ (2 * n) * rexp (-(2 * k) * r) = r ^ (3 - 1) * (r ^ n / r * rexp (-k * r)) ^ 2
  rw [show -(2*k)*r= -k*r+ -k*r by ring,exp_add]; norm_num; field_simp; /-> ⊢ r ^ (2 * n) = (r ^ n) ^ 2 -/ ring
open ProbabilityTheory in
lemma moments {w : Fn} (m : Measurable w) {k : ℝ} (hk : 0<k) (I : Integrable fun x => w x*exp (k*‖x‖))
    (z : ∀ (t : Space) (n : ℕ), HI (fun x => w x*inner ℝ x t^n) 0) : w=ᵐ[volume] 0 := by
  let μ (w : Fn) := volume.withDensity fun x => ((w x).toNNReal : ENNReal)
  have A (w : Fn) (m : Measurable w) (I : Integrable fun x => w x*exp (k*‖x‖)) (t : Space) : 0∈interior (integrableExpSet (fun x => inner ℝ x t) (μ w)) := by
    rw [mem_interior_iff_mem_nhds]
    --> ⊢ integrableExpSet (fun x => inner ℝ x t) (μ w) ∈ nhds 0
    have : ∀ᶠ s : ℝ in nhds 0, |s| *‖t‖<k := ContinuousAt.eventually_lt (by fun_prop) (by fun_prop) (by simpa)
    filter_upwards [this] with s hs
    --> s : ℝ;  hs : |s| * ‖t‖ < k  ⊢ s ∈ integrableExpSet (fun x => inner ℝ x t) (μ w)
    refine (integrable_withDensity_iff_integrable_coe_smul m.real_toNNReal).2 (I.mono (Measurable.aestronglyMeasurable (by fun_prop)) (.of_forall fun x => ?_))
    --> x : Space  ⊢ ‖↑(w x).toNNReal • rexp (s * (fun x => inner ℝ x t) x)‖ ≤ ‖w x * rexp (k * ‖x‖)‖
    simp only [smul_eq_mul,norm_mul,norm_eq_abs,abs_exp]
    --> ⊢ |↑(w x).toNNReal| * rexp (s * inner ℝ x t) ≤ |w x| * rexp (k * ‖x‖)
    refine mul_le_mul ?_ (exp_le_exp.2 ?_) (by positivity) (by positivity)
    --> ⊢ |↑(w x).toNNReal| ≤ |w x|
    · rcases le_total (w x) 0 with h|h <;> simp [h]
    --> ⊢ s * inner ℝ x t ≤ k * ‖x‖
    · have := le_abs_self (s*inner ℝ x t); rw [abs_mul] at this
      --> this : s * inner ℝ x t ≤ |s| * |inner ℝ x t|
      nlinarith [abs_real_inner_le_norm x t,abs_nonneg s,norm_nonneg x]
  have a := A w m I
  --> a : ∀ (t : Space), 0 ∈ interior (integrableExpSet (fun x => inner ℝ x t) (μ w))
  have b := A (-w) m.neg (by simpa using I.neg)
  --> b : ∀ (t : Space), 0 ∈ interior (integrableExpSet (fun x => inner ℝ x t) (μ (-w)))
  have F (ν : Measure Space) (h : 0∈interior (integrableExpSet (fun x : Space => inner ℝ x 0) ν)) : IsFiniteMeasure ν := by
    simpa [integrableExpSet,integrable_const_iff] using interior_subset h
  have := F _ (a 0); have := F _ (b 0)
  --> this✝ : IsFiniteMeasure (μ w);  this : IsFiniteMeasure (μ (-w))
  have e : μ w=μ (-w) := by
    refine Measure.ext_of_charFun (funext fun t => ?_)
    --> t : Space  ⊢ charFun (μ w) t = charFun (μ (-w)) t
    have N (ν : Measure Space) (h : 0∈interior (integrableExpSet (fun x => inner ℝ x t) ν)) : AnalyticOnNhd ℂ (complexMGF (fun x => inner ℝ x t) ν) {z | z.re=0} := analyticOnNhd_complexMGF.mono fun z (e : z.re=0) => by simpa [e] using h
    have p := N _ (a t); have q := N _ (b t)
    --> p : AnalyticOnNhd ℂ (complexMGF (fun x => inner ℝ x t) (μ w)) {z | z.re = 0}
    --> q : AnalyticOnNhd ℂ (complexMGF (fun x => inner ℝ x t) (μ (-w))) {z | z.re = 0}
    have d n : iteratedDeriv n (complexMGF (fun x => inner ℝ x t) (μ w)) 0=iteratedDeriv n (complexMGF (fun x => inner ℝ x t) (μ (-w))) 0 := by
      rw [iteratedDeriv_complexMGF (z:=0) (a t),iteratedDeriv_complexMGF (z:=0) (b t)]
      --> ⊢ ∫ (x : Space), (fun ω => ↑(inner ℝ ω t) ^ n * Complex.exp (0 * ↑(inner ℝ ω t))) x ∂μ w = ∫ (x : Space), (fun ω => ↑(inner ℝ ω t) ^ n * Complex.exp (0 * ↑(inner ℝ ω t))) x ∂μ (-w)
      simp only [zero_mul,Complex.exp_zero,mul_one,←Complex.ofReal_pow,integral_complex_ofReal]; congr 1
      --> ⊢ ∫ (x : Space), inner ℝ x t ^ n ∂μ w = ∫ (x : Space), inner ℝ x t ^ n ∂μ (-w)
      have i := (integrable_withDensity_iff_integrable_smul m.real_toNNReal).1 (integrable_pow_of_mem_interior_integrableExpSet (a t) n)
      --> i : Integrable (fun x => (w x).toNNReal • inner ℝ x t ^ n) ℙ
      have m' : Measurable (-w) := m.neg
      have j := (integrable_withDensity_iff_integrable_smul m'.real_toNNReal).1 (integrable_pow_of_mem_interior_integrableExpSet (b t) n)
      --> j : Integrable (fun x => ((-w) x).toNNReal • inner ℝ x t ^ n) ℙ
      simp only [μ]
      --> ⊢ (∫ (x : Space), inner ℝ x t ^ n ∂ℙ.withDensity fun x => ↑(w x).toNNReal) = ∫ (x : Space), inner ℝ x t ^ n ∂ℙ.withDensity fun x => ↑((-w) x).toNNReal
      rw [integral_withDensity_eq_integral_smul m.real_toNNReal,integral_withDensity_eq_integral_smul m'.real_toNNReal,←sub_eq_zero,←integral_sub i j]
      --> ⊢ ∫ (a : Space), (w a).toNNReal • inner ℝ a t ^ n - ((-w) a).toNNReal • inner ℝ a t ^ n ∂ℙ = 0
      refine Eq.trans ?_ (z t n).2; congr 1; ext x
      --> x : Space
      --> ⊢ (w x).toNNReal • inner ℝ x t ^ n - ((-w) x).toNNReal • inner ℝ x t ^ n = (fun x => w x * inner ℝ x t ^ n) x
      rcases le_total (w x) 0 with h|h <;> simp [NNReal.smul_def,h]
    have := p.eqOn_of_preconnected_of_eventuallyEq q (convex_hyperplane Complex.reLm.isLinear 0).isPreconnected (z₀:=0) rfl (by
      --> ⊢ complexMGF (fun x => inner ℝ x t) (μ w) =ᶠ[nhds 0] complexMGF (fun x => inner ℝ x t) (μ (-w))
      have u := (p 0 rfl).hasFPowerSeriesAt.sub (q 0 rfl).hasFPowerSeriesAt
      --> u : HasFPowerSeriesAt (complexMGF (fun x => inner ℝ x t) (μ w) - complexMGF (fun x => inner ℝ x t) (μ (-w))) ((FormalMultilinearSeries.ofScalars ℂ fun n => iteratedDeriv n (complexMGF (fun x => inner ℝ x t) (μ w)) 0 / ↑n.factorial) - FormalMultilinearSeries.ofScalars ℂ fun n => iteratedDeriv n (complexMGF (fun x => inner ℝ x t) (μ (-w))) 0 / ↑n.factorial) 0
      simp only [d,sub_self] at u
      --> u : HasFPowerSeriesAt (complexMGF (fun x => inner ℝ x t) (μ w) - complexMGF (fun x => inner ℝ x t) (μ (-w))) 0 0
      exact u.eventually_eq_zero.mono fun x h => sub_eq_zero.1 h) (x:=Complex.I) rfl
    --> this : complexMGF (fun x => inner ℝ x t) (μ w) Complex.I = complexMGF (fun x => inner ℝ x t) (μ (-w)) Complex.I
    simpa [complexMGF,charFun_apply,mul_comm] using this
  filter_upwards [(withDensity_eq_iff_of_sigmaFinite (by fun_prop) (by fun_prop)).1 e] with x h
  --> x : Space;  h : ↑(w x).toNNReal = ↑((-w) x).toNNReal  ⊢ w x = 0 x
  have := congrArg ENNReal.toReal h
  --> this : (↑(w x).toNNReal).toReal = (↑((-w) x).toNNReal).toReal
  simp only [ENNReal.coe_toReal,coe_toNNReal',Pi.neg_apply,Pi.zero_apply] at this ⊢; /-> this : max (w x) 0 = max (-w x) 0  ⊢ w x = 0 -/ grind
def ev (i : Fin 3) : Space := EuclideanSpace.single i 1
def HD (f : Fn) (i : Fin 3) (x : Space) (d : ℝ) := HasDerivAt (fun t : ℝ => f (x+t•ev i)) d 0
def pd (i : Fin 3) (f : Fn) (x : Space) := lineDeriv ℝ f x (ev i)
lemma HD.eq {f i x d} (h : HD f i x d) : pd i f x=d := HasDerivAt.deriv h
lemma HD.mul {f g i x d e} (h : HD f i x d) (k : HD g i x e) : HD (fun x => f x*g x) i x (d*g x+f x*e) := (HasDerivAt.mul h k).congr_deriv (by simp)
lemma ibp0 {f g : Fn} {i} (h : ∀ x, x≠0 → HD f i x (g x)) (a : Integrable f) (b : Integrable g) : ∫ x, g x=0 := by
  let e := (MeasurableEquiv.piFinSuccAbove (fun _ : Fin 3 => ℝ) i).symm.trans (MeasurableEquiv.toLp 2 _)
  have m : MeasurePreserving e (volume.prod volume) volume := (PiLp.volume_preserving_toLp _).comp (volume_preserving_piFinSuccAbove (fun _ : Fin 3 => ℝ) i).symm
  have E t y : e (t,y)=WithLp.toLp 2 (Fin.insertNth i t y) := rfl
  have a' := m.integrable_comp_of_integrable a
  --> a' : Integrable (f ∘ ⇑e) (volume.prod volume)
  have b' := m.integrable_comp_of_integrable b
  --> b' : Integrable (g ∘ ⇑e) (volume.prod volume)
  rw [←m.integral_comp']; refine (integral_prod_symm _ b').trans (integral_eq_zero_of_ae ?_)
  --> ⊢ (fun y => ∫ (x : ℝ), (g ∘ ⇑e) (x, y)) =ᵐ[volume] 0
  filter_upwards [a'.prod_left_ae,b'.prod_left_ae,show ∀ᵐ y : Fin 2 → ℝ, y≠0 by simp [ae_iff]] with y p q r
  --> y : Fin 2 → ℝ;  p : Integrable (fun x => (f ∘ ⇑e) (x, y)) volume
  --> q : Integrable (fun x => (g ∘ ⇑e) (x, y)) volume;  r : y ≠ 0  ⊢ ∫ (x : ℝ), (g ∘ ⇑e) (x, y) = 0 y
  refine integral_eq_zero_of_hasDerivAt_of_integrable (fun t => ?_) q p
  --> t : ℝ  ⊢ HasDerivAt (fun x => (f ∘ ⇑e) (x, y)) ((g ∘ ⇑e) (t, y)) t
  have := h (e (t,y)) fun z => r (funext fun j => by simpa [E] using congrArg (fun x : Space => x (i.succAbove j)) z)
  --> this : HD f i (e (t, y)) (g (e (t, y)))
  unfold HD at this; rw [←sub_self t] at this
  --> this : HasDerivAt (fun t_1 => f (e (t, y) + t_1 • ev i)) (g (e (t, y))) (t - t)
  refine (this.comp_sub_const t t).congr_of_eventuallyEq (.of_forall fun s => congrArg f ?_)
  --> s : ℝ  ⊢ e (s, y) = e (t, y) + (s - t) • ev i
  ext j; /-> j : Fin (2 + 1)  ⊢ (e (s, y)).ofLp j = (e (t, y) + (s - t) • ev i).ofLp j -/ induction j using Fin.succAboveCases i <;> simp [E,ev]
lemma ibp {f g f' g' : Fn} {i} (h : ∀ x, x≠0 → HD f i x (f' x)) (k : ∀ x, x≠0 → HD g i x (g' x)) (a : LL f) (b : LL g) (c : LL f') (d : LL g') : ∫ x, f' x*g x= -∫ x, f x*g' x := by
  have := ibp0 (fun x z => (h x z).mul (k x z)) (a.im b) ((c.im b).add (a.im d))
  --> this : ∫ (x : Space), f' x * g x + f x * g' x = 0
  rw [integral_add (c.im b) (a.im d)] at this; /-> this : (∫ (a : Space), f' a * g a) + ∫ (a : Space), f a * g' a = 0 -/ linarith
def IsH (f : Fn) := LL f ∧ LL (fun x => f x/‖x‖) ∧ ∀ i, ∃ g, LL g ∧ ∀ x, x≠0 → HD f i x (g x)
def HH : Submodule ℝ Fn where
  carrier := {f | IsH f}
  zero_mem' := ⟨MemLp.zero,by simp [LL],fun i => ⟨0,MemLp.zero,fun x _ => hasDerivAt_const _ _⟩⟩
  add_mem' a b := ⟨a.1.add b.1,by simp only [Pi.add_apply,add_div]; exact a.2.1.add b.2.1,fun i => by
    --> ⊢ ∃ g, LL g ∧ ∀ (x : Space), x ≠ 0 → HD (a✝ + b✝) i x (g x)
    obtain ⟨g,p,q⟩ := a.2.2 i; obtain ⟨h,r,s⟩ := b.2.2 i
    --> g : Space → ℝ;  p : LL g;  q : ∀ (x : Space), x ≠ 0 → HD a✝ i x (g x);  h : Space → ℝ;  r : LL h
    --> s : ∀ (x : Space), x ≠ 0 → HD b✝ i x (h x)
    exact ⟨g+h,p.add r,fun x z => HasDerivAt.add (q x z) (s x z)⟩⟩
  smul_mem' c f a := ⟨a.1.const_mul c,by simpa [mul_div_assoc] using a.2.1.const_mul c,fun i => by
    --> ⊢ ∃ g, LL g ∧ ∀ (x : Space), x ≠ 0 → HD (c • f) i x (g x)
    obtain ⟨g,p,q⟩ := a.2.2 i
    --> g : Space → ℝ;  p : LL g;  q : ∀ (x : Space), x ≠ 0 → HD f i x (g x)
    exact ⟨_,p.const_mul c,fun x z => HasDerivAt.const_mul c (q x z)⟩⟩
lemma Hd (f : HH) (i x) (z : x≠0) : HD f.1 i x (pd i f.1 x) := by
  obtain ⟨g,p,q⟩ := f.2.2.2 i; rw [(q x z).eq]; /-> g : Space → ℝ;  p : LL g;  q : ∀ (x : Space), x ≠ 0 → HD (↑f) i x (g x)  ⊢ HD (↑f) i x (g x) -/ exact q x z
lemma Hl (f : HH) (i) : LL (pd i f.1) := by
  obtain ⟨g,p,q⟩ := f.2.2.2 i; /-> g : Space → ℝ;  p : LL g;  q : ∀ (x : Space), x ≠ 0 → HD (↑f) i x (g x) -/ exact MemLp.ae_eq (ne0.mono fun x z => (q x z).eq.symm) p
lemma sqq (a b : ℝ) (x : Space) : a/√‖x‖*(b/√‖x‖)=a*(b/‖x‖) := by rw [div_mul_div_comm,mul_self_sqrt (norm_nonneg _),mul_div_assoc]
lemma Hs (f : HH) : LL fun x => f.1 x/√‖x‖ := by
  refine (memLp_two_iff_integrable_sq (f:=fun x => f.1 x/√‖x‖) (f.2.1.1.aemeasurable.div (by fun_prop)).aestronglyMeasurable).2 ?_
  --> ⊢ Integrable (fun x => (↑f x / √‖x‖) ^ 2) volume
  simpa only [sq,sqq] using f.2.1.im f.2.2.1
abbrev L2s := Lp ℝ 2 (volume : Measure Space)
lemma inL {f g} (a : LL f) (b : LL g) : inner ℝ (a.toLp f) (b.toLp g)=∫ x, f x*g x := by
  rw [L2.inner_def]; apply integral_congr_ae
  --> ⊢ (fun a_1 => inner ℝ (↑↑(MemLp.toLp f a) a_1) (↑↑(MemLp.toLp g b) a_1)) =ᵐ[volume] fun a => f a * g a
  filter_upwards [a.coeFn_toLp,b.coeFn_toLp] with x p q; /-> x : Space;  p : ↑↑(MemLp.toLp f a) x = f x;  q : ↑↑(MemLp.toLp g b) x = g x  ⊢ inner ℝ (↑↑(MemLp.toLp f a) x) (↑↑(MemLp.toLp g b) x) = f x * g x -/ simp [p,q,mul_comm]
def HT : HH →ₗ[ℝ] L2s where
  toFun f := (Hs f).toLp _
  map_add' f g := by rw [←MemLp.toLp_add]; /-> ⊢ MemLp.toLp (fun x => ↑(f + g) x / √‖x‖) ⋯ = MemLp.toLp ((fun x => ↑f x / √‖x‖) + fun x => ↑g x / √‖x‖) ⋯ -/ exact MemLp.toLp_congr _ _ (.of_forall fun x => add_div _ _ _)
  map_smul' c f := by rw [←MemLp.toLp_const_smul]; /-> ⊢ MemLp.toLp (fun x => ↑(c • f) x / √‖x‖) ⋯ = MemLp.toLp ((RingHom.id ℝ) c • fun x => ↑f x / √‖x‖) ⋯ -/ exact MemLp.toLp_congr _ _ (.of_forall fun x => mul_div_assoc _ _ _)
def HZ : HH →ₗ[ℝ] L2s where
  toFun f := f.2.1.toLp _
  map_add' f g := rfl
  map_smul' c f := rfl
def HP (i : Fin 3) : HH →ₗ[ℝ] L2s where
  toFun f := (Hl f i).toLp _
  map_add' f g := by rw [←MemLp.toLp_add]; /-> ⊢ MemLp.toLp (pd i ↑(f + g)) ⋯ = MemLp.toLp (pd i ↑f + pd i ↑g) ⋯ -/ exact MemLp.toLp_congr _ _ (ne0.mono fun x z => HD.eq (HasDerivAt.add (Hd f i x z) (Hd g i x z)))
  map_smul' c f := by rw [←MemLp.toLp_const_smul]; /-> ⊢ MemLp.toLp (pd i ↑(c • f)) ⋯ = MemLp.toLp ((RingHom.id ℝ) c • pd i ↑f) ⋯ -/ exact MemLp.toLp_congr _ _ (ne0.mono fun x z => HD.eq (HasDerivAt.const_mul c (Hd f i x z)))
def pb (T : HH →ₗ[ℝ] L2s) : HH →ₗ[ℝ] HH →ₗ[ℝ] ℝ := (innerₗ L2s).compl₁₂ T T
lemma pba (T f g) : pb T f g=inner ℝ (T f) (T g) := rfl
def HQ (k : ℝ) := ∑ i, pb (HP i)+k^2•pb HZ
lemma HQa (k f g) : HQ k f g=∑ i, (∫ x, pd i f.1 x*pd i g.1 x)+k^2*∫ x, f.1 x*g.1 x := by
  simp only [HQ,LinearMap.add_apply,LinearMap.sum_apply,LinearMap.smul_apply,smul_eq_mul]
  --> ⊢ ∑ d, ((pb (HP d)) f) g + k ^ 2 * ((pb HZ) f) g = …
  exact congrArg₂ _ (Finset.sum_congr rfl fun i _ => inL (Hl f i) (Hl g i)) (congrArg _ (inL f.2.1 g.2.1))
lemma HTa (f g) : pb HT f g=∫ x, f.1 x*(g.1 x/‖x‖) := (inL (Hs f) (Hs g)).trans (by simp only [sqq])
lemma ladder {H E} [AddCommGroup H] [Module ℝ H] [NormedAddCommGroup E] [InnerProductSpace ℝ E] [CompleteSpace E] (T : H →ₗ[ℝ] E) (Q : H →ₗ[ℝ] H →ₗ[ℝ] ℝ) (sy : ∀ f g, Q f g=Q g f) (ps : ∀ f, 0≤Q f f) (V : ℕ → Submodule ℝ H) (mo : Monotone V) (fd : ∀ d, FiniteDimensional ℝ (V d)) {k : ℝ} (hk : 0<k)
    (st : ∀ d, ∀ p∈V (d+1), ∃ q∈V d, ∀ f, Q f p=k*(d+1)*inner ℝ (T f) (T p)+inner ℝ (T f) (T q))
    (de : ∀ u, (∀ d, ∀ p∈V d, inner ℝ (T p) u=0) → u=0) (d f) (o : ∀ p∈V d, inner ℝ (T f) (T p)=0) : k*(d+1)*‖T f‖^2≤Q f f := by
  have A (j) : ∀ d f, (∀ p∈V d, inner ℝ (T f) (T p)=0) → ∀ g∈V (d+j), k*(d+1)*(‖T f‖^2-‖T f-T g‖^2)≤Q f f := by
    induction j with
    | zero =>
      --> ⊢ ∀ (d : ℕ) (f : H), … → ∀ g ∈ V (d + 0), …
      intro d f o g h; rw [norm_sub_sq_real,o g h]
      --> o✝ : ∀ p ∈ V d✝, inner ℝ (T f✝) (T p) = 0;  g : H;  h : g ∈ V (d + 0)
      --> ⊢ k * (↑d + 1) * (‖T f‖ ^ 2 - (‖T f‖ ^ 2 - 2 * 0 + ‖T g‖ ^ 2)) ≤ (Q f) f
      exact (mul_nonpos_of_nonneg_of_nonpos (by positivity) (by nlinarith)).trans (ps f)
    | succ j ih =>
      --> ih : ∀ (d : ℕ) (f : H), (∀ p ∈ V d, inner ℝ (T f) (T p) = 0) → ∀ g ∈ V (d + j), k * (↑d + 1) * (‖T f‖ ^ 2 - ‖T f - T g‖ ^ 2) ≤ (Q f) f
      --> ⊢ ∀ (d : ℕ) (f : H), … → ∀ g ∈ V (d + (j + 1)), …
      intro d f o g h
      --> o✝ : ∀ p ∈ V d✝, inner ℝ (T f✝) (T p) = 0;  g : H;  h : g ∈ V (d + (j + 1))
      obtain ⟨_,⟨p,hp,rfl⟩,z,hz,e⟩ := ((V (d+1)).map T).exists_add_mem_mem_orthogonal (T f)
      --> p : H;  hp : p ∈ ↑(V (d + 1));  z : E;  hz : z ∈ (Submodule.map T (V (d + 1)))ᗮ;  e : T f = T p + z
      have O q (h : q∈V (d+1)) : inner ℝ (T (f-p)) (T q)=0 := by
        rw [map_sub,e,add_sub_cancel_left,real_inner_comm]; /-> ⊢ inner ℝ (T q) z = 0 -/ exact hz _ ⟨q,h,rfl⟩
      have I := ih (d+1) _ O (g-p) (sub_mem (mo (by omega) h) (mo (by omega) hp))
      --> I : k * (↑(d + 1) + 1) * (‖T (f - p)‖ ^ 2 - ‖T (f - p) - T (g - p)‖ ^ 2) ≤ (Q (f - p)) (f - p)
      obtain ⟨q,hq,s⟩ := st d p hp
      --> q : H;  hq : q ∈ V d
      --> s : ∀ (f : H), (Q f) p = k * (↑d + 1) * inner ℝ (T f) (T p) + inner ℝ (T f) (T q)
      have a := s f; have b := s (f-p); have c := O p hp
      --> a : (Q f) p = k * (↑d + 1) * inner ℝ (T f) (T p) + inner ℝ (T f) (T q)
      --> b : (Q (f - p)) p = k * (↑d + 1) * inner ℝ (T (f - p)) (T p) + inner ℝ (T (f - p)) (T q)
      --> c : inner ℝ (T (f - p)) (T p) = 0
      rw [o q hq] at a; rw [c,O q (mo (by omega) hq)] at b
      --> a : (Q f) p = k * (↑d + 1) * inner ℝ (T f) (T p) + 0;  b : (Q (f - p)) p = k * (↑d + 1) * 0 + 0
      rw [show T (f-p)-T (g-p)=T f-T g by simp] at I; push_cast at I
      --> I : k * (↑d + 1 + 1) * (‖T (f - p)‖ ^ 2 - ‖T f - T g‖ ^ 2) ≤ (Q (f - p)) (f - p)
      have J : k*(d+1)*(‖T (f-p)‖^2-‖T f-T g‖^2)≤Q (f-p) (f-p) := by
        rcases le_total (‖T (f-p)‖^2-‖T f-T g‖^2) 0 with l|l
        --> l : ‖T (f - p)‖ ^ 2 - ‖T f - T g‖ ^ 2 ≤ 0
        · exact (mul_nonpos_of_nonneg_of_nonpos (by positivity) l).trans (ps _)
        --> l : 0 ≤ ‖T (f - p)‖ ^ 2 - ‖T f - T g‖ ^ 2
        · nlinarith
      simp only [map_sub,LinearMap.sub_apply,inner_sub_left,real_inner_self_eq_norm_sq,sy p f] at J b c
      --> J : k * (↑d + 1) * (‖T f - T p‖ ^ 2 - ‖T f - T g‖ ^ 2) ≤ (Q f) f - (Q f) p - ((Q f) p - (Q p) p)
      --> b : (Q f) p - (Q p) p = k * (↑d + 1) * 0 + 0;  c : inner ℝ (T f) (T p) - ‖T p‖ ^ 2 = 0
      rw [norm_sub_sq_real] at J
      --> J : k * (↑d + 1) * (‖T f‖ ^ 2 - 2 * inner ℝ (T f) (T p) + ‖T p‖ ^ 2 - ‖T f - T g‖ ^ 2) ≤ …
      linear_combination J-a-b+k*(d+1)*c
  have D : (⨆ d, (V d).map T).topologicalClosure=⊤ := by
    rw [Submodule.topologicalClosure_eq_top_iff,Submodule.eq_bot_iff]
    --> ⊢ ∀ x ∈ (⨆ d, Submodule.map T (V d))ᗮ, x = 0
    exact fun u h => de u fun d p hp => h _ (Submodule.mem_iSup_of_mem d ⟨p,hp,rfl⟩)
  have := (Submodule.dense_iff_topologicalClosure_eq_top.2 D).induction (P:=fun u => k*(d+1)*(‖T f‖^2-‖T f-u‖^2)≤Q f f) (fun u h => by
    --> u : E;  h : u ∈ ↑(⨆ d, Submodule.map T (V d))  ⊢ k * (↑d + 1) * (‖T f‖ ^ 2 - ‖T f - u‖ ^ 2) ≤ (Q f) f
    obtain ⟨j,g,h',rfl⟩ := (Submodule.mem_iSup_of_directed _ (Monotone.directed_le fun a b h => Submodule.map_mono (mo h))).1 h
    --> j : ℕ;  g : H;  h' : g ∈ ↑(V j);  h : T g ∈ ↑(⨆ d, Submodule.map T (V d))
    --> ⊢ k * (↑d + 1) * (‖T f‖ ^ 2 - ‖T f - T g‖ ^ 2) ≤ (Q f) f
    exact A j d f o g (mo (by omega) h')) (isClosed_le (by fun_prop) (by fun_prop)) (T f)
  --> this : k * (↑d + 1) * (‖T f‖ ^ 2 - ‖T f - T f‖ ^ 2) ≤ (Q f) f
  simpa using this
abbrev Ix := Fin 3 → ℕ
def e1 (i : Fin 3) : Ix := fun j => if j=i then 1 else 0
def deg (a : Ix) := a 0+a 1+a 2
@[simp] lemma degp (a i) : deg (a+e1 i)=deg a+1 := by fin_cases i <;> simp [deg,e1] <;> omega
def mn (k : ℝ) (a : Ix) (j : ℤ) : Fn := fun x => (∏ i, x i^a i)*(‖x‖^j*exp (-k*‖x‖))
lemma mnp (k a j i x) : mn k (a+e1 i) j x=x i*mn k a j x := by simp only [mn,Pi.add_apply,pow_add,Finset.prod_mul_distrib]; simp [e1]; /-> ⊢ (∏ x_1, x.ofLp x_1 ^ a x_1) * x.ofLp i * (‖x‖ ^ j * rexp (-(k * ‖x‖))) = x.ofLp i * ((∏ x_1, x.ofLp x_1 ^ a x_1) * (‖x‖ ^ j * rexp (-(k * ‖x‖)))) -/ ring
def dm (k : ℝ) (a : Ix) (j : ℤ) (i : Fin 3) : Fn := fun x => a i*mn k (a-e1 i) j x+j*mn k (a+e1 i) (j-2) x-k*mn k (a+e1 i) (j-1) x
lemma HDc (i l x) : HD (fun x => x l) i x (if l=i then 1 else 0) := by
  have := ((hasDerivAt_id (0:ℝ)).mul_const (ev i l)).const_add (x l)
  --> this : HasDerivAt (fun x_1 => x.ofLp l + id x_1 * (ev i).ofLp l) (1 * (ev i).ofLp l) 0
  exact this.congr_deriv (by simp [ev])
lemma mnd (k a j i x) (z : x≠0) : HD (mn k a j) i x (dm k a j i x) := by
  have n : ‖x‖≠0 := by simpa
  have r : HasDerivAt (fun t : ℝ => ‖x+t•ev i‖) (x i/‖x‖) 0 := by
    have := (((hasDerivAt_id (0:ℝ)).smul_const (ev i)).const_add x).norm_sq.sqrt (by simpa)
    --> this : HasDerivAt (fun y => √(‖x + id y • ev i‖ ^ 2)) (2 * inner ℝ (x + id 0 • ev i) (1 • ev i) / (2 * √(‖x + id 0 • ev i‖ ^ 2))) 0
    simpa [ev,EuclideanSpace.inner_single_right,mul_div_mul_left] using this
  have p : HD (fun x => ∏ i, x i^a i) i x (a i*∏ l, x l^(a-e1 i) l) := by
    have c l := HasDerivAt.fun_pow (HDc i l x) (a l)
    --> c : ∀ (l : Fin 3), HasDerivAt (fun i_1 => (fun x => x.ofLp l) (x + i_1 • ev i) ^ a l) (↑(a l) * (fun x => x.ofLp l) (x + 0 • ev i) ^ (a l - 1) * if l = i then 1 else 0) 0
    simp only [Fin.prod_univ_three]
    --> ⊢ HD (fun x => x.ofLp 0 ^ a 0 * x.ofLp 1 ^ a 1 * x.ofLp 2 ^ a 2) i x (↑(a i) * (x.ofLp 0 ^ (a - e1 i) 0 * x.ofLp 1 ^ (a - e1 i) 1 * x.ofLp 2 ^ (a - e1 i) 2))
    refine (((c 0).mul (c 1)).mul (c 2)).congr_deriv ?_
    fin_cases i <;> simp [e1] <;> ring
  refine (HasDerivAt.mul p (((hasDerivAt_zpow j ‖x‖ (.inl n)).comp_of_eq 0 r (by simp)).mul (r.const_mul (-k)).exp)).congr_deriv ?_
  --> ⊢ (↑(a i) * ∏ l, x.ofLp l ^ (a - e1 i) l) * (((fun x => x ^ j) ∘ fun t => ‖x + t • ev i‖) * fun x_1 => rexp (-k * ‖x + x_1 • ev i‖)) 0 + (fun x => ∏ i, x.ofLp i ^ a i) (x + 0 • ev i) * (↑j * ‖x‖ ^ (j - 1) * (x.ofLp i / ‖x‖) * rexp (-k * ‖x + 0 • ev i‖) + ((fun x => x ^ j) ∘ fun t => ‖x + t • ev i‖) 0 * (rexp (-k * ‖x + 0 • ev i‖) * (-k * (x.ofLp i / ‖x‖)))) = dm k a j i x
  simp only [dm,mnp]; simp [mn,zpow_sub₀ n]; field_simp; /-> ⊢ (↑(a i) * ∏ x_1, x.ofLp x_1 ^ (a x_1 - e1 i x_1)) * ‖x‖ ^ 2 + (∏ x_1, x.ofLp x_1 ^ a x_1) * x.ofLp i * (↑j + -(k * ‖x‖)) = (↑(a i) * ∏ x_1, x.ofLp x_1 ^ (a x_1 - e1 i x_1)) * ‖x‖ ^ 2 + (∏ x_1, x.ofLp x_1 ^ a x_1) * ↑j * x.ofLp i - (k * ‖x‖ * ∏ x_1, x.ofLp x_1 ^ a x_1) * x.ofLp i -/ ring
section
variable {k : ℝ} (hk : 0<k)
include hk
lemma mnL (a j) (h : -1≤(deg a:ℤ)+j) : LL (mn k a j) := by
  obtain ⟨n,e⟩ := Int.eq_ofNat_of_zero_le (show 0≤(deg a:ℤ)+j+1 by omega)
  --> n : ℕ;  e : ↑(deg a) + j + 1 = ↑n
  refine (Lexp hk n).mono' (Measurable.aestronglyMeasurable (by unfold mn; fun_prop)) (ne0.mono fun x z => ?_)
  --> x : Space;  z : x ≠ 0  ⊢ ‖mn k a j x‖ ≤ ‖x‖ ^ n / ‖x‖ * rexp (-k * ‖x‖)
  have z : ‖x‖≠0 := by simpa
  rw [←zpow_natCast,←e,zpow_add_one₀ z,mul_div_cancel_right₀ _ z,zpow_add₀ z,mul_assoc]
  --> ⊢ ‖mn k a j x‖ ≤ ‖x‖ ^ ↑(deg a) * (‖x‖ ^ j * rexp (-k * ‖x‖))
  simp only [mn,norm_mul,norm_zpow,norm_norm,norm_of_nonneg (exp_nonneg _),zpow_natCast,deg,pow_add,Fin.prod_univ_three,norm_pow]
  --> ⊢ ‖x.ofLp 0‖ ^ a 0 * ‖x.ofLp 1‖ ^ a 1 * ‖x.ofLp 2‖ ^ a 2 * (‖x‖ ^ j * rexp (-k * ‖x‖)) ≤ ‖x‖ ^ a 0 * ‖x‖ ^ a 1 * ‖x‖ ^ a 2 * (‖x‖ ^ j * rexp (-k * ‖x‖))
  gcongr <;> exact PiLp.norm_apply_le _ _
omit hk in
lemma L3 {f g h} (p : LL f) (q : LL g) (r : LL h) (a b c : ℝ) : LL fun x => a*f x+b*g x-c*h x := ((p.const_mul a).add (q.const_mul b)).sub (r.const_mul c)
lemma dmL (a j i) (h : 0≤(deg a:ℤ)+j) : LL (dm k a j i) := by
  have : deg a≤deg (a-e1 i)+1 := by fin_cases i <;> simp [deg,e1] <;> omega
  have := degp a i
  --> this : deg (a + e1 i) = deg a + 1
  apply L3 <;> apply mnL hk <;> omega
def d1 (k : ℝ) (a : Ix) (j : Fin 2) (i : Fin 3) : Fn := fun x => a i*mn k (a-e1 i) j.1 x+j.1*mn k (a+e1 i) (-1) x-k*mn k (a+e1 i) (j.1-1) x
def d2 (k : ℝ) (a : Ix) (j : Fin 2) (i : Fin 3) : Fn := fun x => a i*dm k (a-e1 i) j.1 i x+j.1*dm k (a+e1 i) (-1) i x-k*dm k (a+e1 i) (j.1-1) i x
omit hk in
lemma d1d (a) (j : Fin 2) (i x) (z : x≠0) : HD (mn k a j.1) i x (d1 k a j i x) := HasDerivAt.congr_deriv (mnd k a _ i x z) (by fin_cases j <;> simp [dm,d1])
lemma d1L (a j i) : LL (d1 k a j i) := by apply L3 <;> apply mnL hk <;> omega
def mh (a : Ix) (j : Fin 2) : HH := ⟨mn k a j.1,mnL hk _ _ (by omega),MemLp.ae_eq (ne0.mono fun x z => by simp [mn,zpow_sub₀ (norm_ne_zero_iff.2 z)]; ring) (mnL hk a (j.1-1) (by omega)),fun i => ⟨_,d1L hk a j i,d1d a j i⟩⟩
def IS (d : ℕ) : Finset (Ix×Fin 2) := (Fintype.piFinset (fun _ => Finset.range d) ×ˢ Finset.univ).filter fun p => deg p.1+p.2.1<d
def VV (d : ℕ) := Submodule.span ℝ ((fun p : Ix×Fin 2 => mh hk p.1 p.2) '' IS d)
lemma inV {a j d} (h : deg a+Fin.val j<d) : mh hk a j∈VV hk d := Submodule.subset_span ⟨(a,j),Finset.mem_filter.2 ⟨by simp [Fin.forall_fin_succ]; unfold deg at h; omega,h⟩,rfl⟩
lemma Vmo : Monotone (VV hk) := fun a b h => Submodule.span_le.2 (by rintro _ ⟨p,m,rfl⟩; /-> p : Ix × Fin 2;  m : p ∈ ↑(IS a)  ⊢ (fun p => mh hk p.1 p.2) p ∈ ↑(VV hk b) -/ exact inV hk ((Finset.mem_filter.1 m).2.trans_le h))
lemma step1 (a) (j : Fin 2) : ∃ q∈VV hk (deg a+j.1), ∀ f, HQ k f (mh hk a j)=2*k*(deg a+j.1+1)*pb HT f (mh hk a j)-pb HT f q := by
  let W := (VV hk (deg a+j.1)).map HH.subtype
  have w b (l : Fin 2) (h : deg b+l.1<deg a+j.1) : mn k b l.1∈W := ⟨_,inV hk h,rfl⟩
  let A (i : Fin 3) : Fn := ((a i:ℝ)*((a-e1 i) i:ℕ))•fun x => ‖x‖*mn k (a-e1 i-e1 i) j.1 x
  have hA i : A i∈W := by
    by_cases h : a i<2
    --> h : a i < 2
    · have : A i=0 := by
        have : a i=0 ∨ a i=1 := by omega
        rcases this with h|h <;> simp [A,e1,h]
      simp [this]
    --> h : ¬a i < 2
    have e : deg (a-e1 i-e1 i)+2=deg a := by fin_cases i <;> simp [deg,e1] at h ⊢ <;> omega
    apply W.smul_mem; generalize a-e1 i-e1 i=b at e
    --> b : Ix;  e : deg b + 2 = deg a  ⊢ (fun x => ‖x‖ * mn k b (↑↑j) x) ∈ W
    rcases (by omega : j.1=0 ∨ j.1=1) with h|h
    --> h : ↑j = 0
    · convert w b 1 (by omega) using 1; ext x; simp [mn,h]; /-> x : Space  ⊢ ‖x‖ * ((∏ x_1, x.ofLp x_1 ^ b x_1) * rexp (-(k * ‖x‖))) = (∏ x_1, x.ofLp x_1 ^ b x_1) * (‖x‖ * rexp (-(k * ‖x‖))) -/ ring
    --> h : ↑j = 1
    · convert W.sum_mem (t:=Finset.univ) fun l _ => w (b+e1 l+e1 l) 0 (by simp only [degp]; omega) using 1
      --> ⊢ (fun x => ‖x‖ * mn k b (↑↑j) x) = ∑ i, mn k (b + e1 i + e1 i) ↑↑0
      ext x; simp only [Finset.sum_apply,mnp,←mul_assoc,←Finset.sum_mul,←sq,←nrm2]; simp [mn,h]; /-> x : Space  ⊢ ‖x‖ * ((∏ x_1, x.ofLp x_1 ^ b x_1) * (‖x‖ * rexp (-(k * ‖x‖)))) = ‖x‖ ^ 2 * ((∏ x_1, x.ofLp x_1 ^ b x_1) * rexp (-(k * ‖x‖))) -/ ring
  obtain ⟨q,hq,e⟩ : ∑ i, A i+(j.1*(2+2*deg a):ℝ)•mn k a 0∈W := W.add_mem (W.sum_mem fun i _ => hA i) (by
    --> ⊢ (↑↑j * (2 + 2 * ↑(deg a))) • mn k a 0 ∈ W
    by_cases h : j.1=0
    --> h : ↑j = 0
    · simp [h]
    --> h : ¬↑j = 0
    · exact W.smul_mem _ (w a 0 (by omega)))
  refine ⟨q,hq,fun f => ?_⟩
  --> f : ↥HH
  have l i : LL (d2 k a j i) := by have := degp a i; /-> this : deg (a + e1 i) = deg a + 1 -/ apply L3 <;> apply dmL hk <;> omega
  have I i : ∫ x, pd i f.1 x*pd i (mh hk a j).1 x= -∫ x, f.1 x*d2 k a j i x := by
    rw [←ibp (g:=d1 k a j i) (g':=d2 k a j i) (Hd f i) (fun x z => ((HasDerivAt.const_mul _ (mnd _ _ _ i x z)).add (HasDerivAt.const_mul _ (mnd _ _ _ i x z))).sub (HasDerivAt.const_mul _ (mnd _ _ _ i x z))) f.2.1 (d1L hk a j i) (Hl f i) (l i)]
    --> ⊢ ∫ (x : Space), pd i (↑f) x * pd i (↑(mh hk a j)) x = ∫ (x : Space), pd i (↑f) x * d1 k a j i x
    exact integral_congr_ae (ne0.mono fun x z => congrArg (_*·) (d1d a j i x z).eq)
  have H {g} (h : LL g) : HI (fun x => f.1 x*g x) _ := ⟨f.2.1.im h,rfl⟩
  --> H : ∀ {g : Space → ℝ}, LL g → HI (fun x => ↑f x * g x) (∫ (x : Space), (fun x => ↑f x * g x) x)
  have J := ((((HI.sum Finset.univ fun i _ => H (l i)).sub ((H (mh hk a j).2.1).mul (k^2))).add ((H (mh hk a j).2.2.1).mul (2*k*(deg a+j.1+1)))).sub (H q.2.2.1)).2
  rw [integral_eq_zero_of_ae] at J
  --> J : 0 = (((∑ i, ∫ (x : Space), (fun x => ↑f x * d2 k a j i x) x) - k ^ 2 * ∫ (x : Space), (fun x => ↑f x * ↑(mh hk a j) x) x) + 2 * k * (↑(deg a) + ↑↑j + 1) * ∫ (x : Space), (fun x => ↑f x * (↑(mh hk a j) x / ‖x‖)) x) - ∫ (x : Space), (fun x => ↑f x * (↑q x / ‖x‖)) x
  · simp only [HQa,HTa,I,Finset.sum_neg_distrib]; /-> ⊢ (-∑ x, ∫ (x_1 : Space), ↑f x_1 * d2 k a j x x_1) + k ^ 2 * ∫ (x : Space), ↑f x * ↑(mh hk a j) x = (2 * k * (↑(deg a) + ↑↑j + 1) * ∫ (x : Space), ↑f x * (↑(mh hk a j) x / ‖x‖)) - ∫ (x : Space), ↑f x * (↑q x / ‖x‖) -/ linarith
  --> ⊢ (fun x => ∑ i, ↑f x * d2 k a j i x - k ^ 2 * (↑f x * ↑(mh hk a j) x) + 2 * k * (↑(deg a) + ↑↑j + 1) * (↑f x * (↑(mh hk a j) x / ‖x‖)) - ↑f x * (↑q x / ‖x‖)) =ᵐ[volume] 0
  filter_upwards [ne0] with x z
  --> x : Space;  z : x ≠ 0
  --> ⊢ ∑ i, ↑f x * d2 k a j i x - k ^ 2 * (↑f x * ↑(mh hk a j) x) + 2 * k * (↑(deg a) + ↑↑j + 1) * (↑f x * (↑(mh hk a j) x / ‖x‖)) - ↑f x * (↑q x / ‖x‖) = 0 x
  have n : ‖x‖≠0 := by simpa
  have D i : d2 k a j i x=A i x/‖x‖+mn k a j.1 x*((2*a i+1)*(j.1/‖x‖^2-k/‖x‖)+x i^2/‖x‖^2*(-j.1/‖x‖^2-2*k*j.1/‖x‖+k/‖x‖+k^2)) := by
    have u : a+e1 i-e1 i=a := by ext; /-> ⊢ (a + e1 i - e1 i) x✝ = a x✝ -/ simp
    simp only [d2,dm,u,Pi.add_apply,show e1 i i=1 from if_pos rfl,A,Pi.smul_apply,smul_eq_mul]
    generalize mn k (a-e1 i-e1 i) j.1 x=y
    --> y : ℝ  ⊢ (long)
    have : a i=0 ∨ a-e1 i+e1 i=a := by
      refine or_iff_not_imp_left.2 fun h => ?_
      --> h : ¬a i = 0  ⊢ a - e1 i + e1 i = a
      ext l; simp [e1]; /-> l : Fin 3  ⊢ ((a l - if l = i then 1 else 0) + if l = i then 1 else 0) = a l -/ grind
    rcases this with h|h <;> simp only [h] <;> simp only [mnp] <;> rcases (by omega : j.1=0 ∨ j.1=1) with h|h <;> norm_num [h,mn] <;> field_simp <;> ring
  have s : x 2^2=‖x‖^2-x 0^2-x 1^2 := by rw [nrm2,Fin.sum_univ_three]; /-> ⊢ x.ofLp 2 ^ 2 = x.ofLp 0 ^ 2 + x.ofLp 1 ^ 2 + x.ofLp 2 ^ 2 - x.ofLp 0 ^ 2 - x.ofLp 1 ^ 2 -/ ring
  change q.1=_ at e
  --> e : ↑q = ∑ i, A i + (↑↑j * (2 + 2 * ↑(deg a))) • mn k a 0
  simp only [e,D,mh,Fin.sum_univ_three,Pi.add_apply,Pi.smul_apply,smul_eq_mul,s,deg]
  rcases (by omega : j.1=0 ∨ j.1=1) with h|h <;> norm_num [h,mn] <;> field_simp <;> ring
lemma dens (u : L2s) (h : ∀ a, inner ℝ (HT (mh hk a 0)) u=0) : u=0 := by
  have U : LL u := Lp.memLp u
  have m := (Lp.stronglyMeasurable u).measurable
  --> m : Measurable ↑↑u
  have A (t : Space) (n : ℕ) : ∀ a, HI (fun x => mn k a 0 x/√‖x‖*u x*inner ℝ x t^n) 0 := by
    induction n with
    | zero =>
      --> ⊢ ∀ (a : Ix), HI (fun x => mn k a 0 x / √‖x‖ * ↑↑u x * inner ℝ x t ^ 0) 0
      intro a; simp only [pow_zero,mul_one]
      --> a : Ix  ⊢ HI (fun x => mn k a 0 x / √‖x‖ * ↑↑u x) 0
      exact ⟨(Hs (mh hk a 0)).im U,(inL (Hs (mh hk a 0)) U).symm.trans (by rw [Lp.toLp_coeFn]; /-> ⊢ inner ℝ (MemLp.toLp (fun x => ↑(mh hk a 0) x / √‖x‖) ⋯) u = 0 -/ exact h a)⟩
    | succ n ih =>
      --> ih : ∀ (a : Ix), HI (fun x => mn k a 0 x / √‖x‖ * ↑↑u x * inner ℝ x t ^ n) 0
      --> ⊢ ∀ (a : Ix), HI (fun x => mn k a 0 x / √‖x‖ * ↑↑u x * inner ℝ x t ^ (n + 1)) 0
      refine fun a => (HI.sum Finset.univ fun i _ => (ih (a+e1 i)).mul (t i)).cg (fun x => ?_) (by simp)
      --> a : Ix;  x : Space  ⊢ … = ∑ i, t.ofLp i * (mn k (a + e1 i) 0 x / √‖x‖ * ↑↑u x * inner ℝ x t ^ n)
      rw [pow_succ]; generalize inner ℝ x t^n=y
      --> y : ℝ
      --> ⊢ mn k a 0 x / √‖x‖ * ↑↑u x * (y * inner ℝ x t) = ∑ i, t.ofLp i * (mn k (a + e1 i) 0 x / √‖x‖ * ↑↑u x * y)
      simp [mnp,PiLp.inner_apply,Fin.sum_univ_three]; /-> ⊢ mn k a 0 x / √‖x‖ * ↑↑u x * (y * (t.ofLp 0 * x.ofLp 0 + t.ofLp 1 * x.ofLp 1 + t.ofLp 2 * x.ofLp 2)) = t.ofLp 0 * (x.ofLp 0 * mn k a 0 x / √‖x‖ * ↑↑u x * y) + t.ofLp 1 * (x.ofLp 1 * mn k a 0 x / √‖x‖ * ↑↑u x * y) + t.ofLp 2 * (x.ofLp 2 * mn k a 0 x / √‖x‖ * ↑↑u x * y) -/ ring
  have := moments (w:=fun x => mn k 0 0 x/√‖x‖*u x) (by unfold mn; fun_prop) (half_pos hk) (((Hs (mh (half_pos hk) 0 0)).im U).congr (.of_forall fun x => by
    --> x : Space
    --> ⊢ (fun x => ↑(mh ⋯ 0 0) x / √‖x‖ * ↑↑u x) x = (fun x => mn k 0 0 x / √‖x‖ * ↑↑u x * rexp (k / 2 * ‖x‖)) x
    simp only [mh,mn]; rw [show -(k/2)*‖x‖= -k*‖x‖+k/2*‖x‖ by ring,exp_add]; simp; ring)) fun t n => A t n 0
  --> this : (fun x => mn k 0 0 x / √‖x‖ * ↑↑u x) =ᵐ[volume] 0
  rw [Lp.eq_zero_iff_ae_eq_zero]; filter_upwards [this,ne0] with x h z
  --> x : Space;  h : mn k 0 0 x / √‖x‖ * ↑↑u x = 0 x;  z : x ≠ 0  ⊢ ↑↑u x = 0 x
  simpa [mn,z] using h
lemma hydro (d : ℕ) : ∃ L : HH →ₗ[ℝ] (IS d → ℝ), ∀ f, L f=0 → 2*k*(d+1)*pb HT f f≤HQ k f f := by
  refine ⟨LinearMap.pi fun p => (pb HT).flip (mh hk p.1.1 p.1.2),fun f o => ?_⟩
  --> f : ↥HH;  o : (LinearMap.pi fun p => (pb HT).flip (mh hk (↑p).1 (↑p).2)) f = 0
  rw [pba,real_inner_self_eq_norm_sq]
  --> ⊢ 2 * k * (↑d + 1) * ‖HT f‖ ^ 2 ≤ ((HQ k) f) f
  refine ladder HT (HQ k) (fun f g => by simp only [HQa,mul_comm]) (fun f => by simp only [HQa,←sq]; positivity) (VV hk) (Vmo hk) (fun d => FiniteDimensional.span_of_finite _ ((IS d).finite_toSet.image _)) (by positivity) ?_ (fun u h => dens hk u fun a => h _ _ (inV hk (Nat.lt_succ_self _))) d f ?_
  --> ⊢ ∀ (d : ℕ), ∀ p ∈ VV hk (d + 1), ∃ q ∈ VV hk d, ∀ (f : ↥HH), ((HQ k) f) p = 2 * k * (↑d + 1) * inner ℝ (HT f) (HT p) + inner ℝ (HT f) (HT q)
  · intro d p h; simp only [←pba]
    --> p : ↥HH;  h : p ∈ VV hk (d + 1)
    --> ⊢ ∃ q ∈ VV hk d, ∀ (f : ↥HH), ((HQ k) f) p = 2 * k * (↑d + 1) * ((pb HT) f) p + ((pb HT) f) q
    induction h using Submodule.span_induction with
    | mem p h =>
      --> h : p ∈ (fun p => mh hk p.1 p.2) '' ↑(IS (d + 1))
      obtain ⟨⟨a,j⟩,m,rfl⟩ := h
      --> a : Ix;  j : Fin 2;  m : (a, j) ∈ ↑(IS (d + 1))
      --> ⊢ ∃ q ∈ VV hk d, ∀ (f : ↥HH), ((HQ k) f) ((fun p => mh hk p.1 p.2) (a, j)) = 2 * k * (↑d + 1) * ((pb HT) f) ((fun p => mh hk p.1 p.2) (a, j)) + ((pb HT) f) q
      have l : deg a+j.1≤d := Nat.le_of_lt_succ (Finset.mem_filter.1 m).2
      obtain ⟨q,h,e⟩ := step1 hk a j
      --> q : ↥HH;  h : q ∈ VV hk (deg a + ↑j)
      --> e : ∀ (f : ↥HH), ((HQ k) f) (mh hk a j) = 2 * k * (↑(deg a) + ↑↑j + 1) * ((pb HT) f) (mh hk a j) - ((pb HT) f) q
      refine ⟨(2*k*(deg a+j.1-d))•mh hk a j-q,sub_mem ?_ (Vmo hk l h),fun f => by simp only [e,map_sub,map_smul,smul_eq_mul]; /-> o : (LinearMap.pi fun p => (pb HT).flip (mh hk (↑p).1 (↑p).2)) f✝ = 0  ⊢ 2 * k * (↑(deg a) + ↑↑j + 1) * ((pb HT) f) (mh hk a j) - ((pb HT) f) q = 2 * k * (↑d + 1) * ((pb HT) f) (mh hk a j) + (2 * k * (↑(deg a) + ↑↑j - ↑d) * ((pb HT) f) (mh hk a j) - ((pb HT) f) q) -/ ring⟩
      --> ⊢ (2 * k * (↑(deg a) + ↑↑j - ↑d)) • mh hk a j ∈ VV hk d
      rcases l.eq_or_lt with l|l
      --> l : deg a + ↑j = d
      · simp [←l]
      --> l : deg a + ↑j < d
      · exact Submodule.smul_mem _ _ (inV hk l)
    --> ⊢ ∃ q ∈ VV hk d, ∀ (f : ↥HH), ((HQ k) f) 0 = 2 * k * (↑d + 1) * ((pb HT) f) 0 + ((pb HT) f) q
    | zero => exact ⟨0,zero_mem _,by simp⟩
    | add _ _ _ _ a b =>
      --> hx✝ : x✝ ∈ Submodule.span ℝ ((fun p => mh hk p.1 p.2) '' ↑(IS (d + 1)))
      --> hy✝ : y✝ ∈ Submodule.span ℝ ((fun p => mh hk p.1 p.2) '' ↑(IS (d + 1)))
      --> a : ∃ q ∈ VV hk d, ∀ (f : ↥HH), ((HQ k) f) x✝ = 2 * k * (↑d + 1) * ((pb HT) f) x✝ + ((pb HT) f) q
      --> b : ∃ q ∈ VV hk d, ∀ (f : ↥HH), ((HQ k) f) y✝ = 2 * k * (↑d + 1) * ((pb HT) f) y✝ + ((pb HT) f) q
      --> ⊢ ∃ q ∈ VV hk d, ∀ (f : ↥HH), ((HQ k) f) (x✝ + y✝) = 2 * k * (↑d + 1) * ((pb HT) f) (x✝ + y✝) + ((pb HT) f) q
      obtain ⟨p,h,e⟩ := a; obtain ⟨q,i,g⟩ := b
      --> h : p ∈ VV hk d;  e : ∀ (f : ↥HH), ((HQ k) f) x✝ = 2 * k * (↑d + 1) * ((pb HT) f) x✝ + ((pb HT) f) p
      --> q : ↥HH;  i : q ∈ VV hk d
      --> g : ∀ (f : ↥HH), ((HQ k) f) y✝ = 2 * k * (↑d + 1) * ((pb HT) f) y✝ + ((pb HT) f) q
      exact ⟨p+q,add_mem h i,fun f => by simp only [map_add,e,g]; /-> o : (LinearMap.pi fun p => (pb HT).flip (mh hk (↑p).1 (↑p).2)) f✝ = 0  ⊢ 2 * k * (↑d + 1) * ((pb HT) f) x✝ + ((pb HT) f) p + (2 * k * (↑d + 1) * ((pb HT) f) y✝ + ((pb HT) f) q) = 2 * k * (↑d + 1) * (((pb HT) f) x✝ + ((pb HT) f) y✝) + (((pb HT) f) p + ((pb HT) f) q) -/ ring⟩
    | smul c _ _ a =>
      --> c : ℝ;  hx✝ : x✝ ∈ Submodule.span ℝ ((fun p => mh hk p.1 p.2) '' ↑(IS (d + 1)))
      --> a : ∃ q ∈ VV hk d, ∀ (f : ↥HH), ((HQ k) f) x✝ = 2 * k * (↑d + 1) * ((pb HT) f) x✝ + ((pb HT) f) q
      --> ⊢ ∃ q ∈ VV hk d, ∀ (f : ↥HH), ((HQ k) f) (c • x✝) = 2 * k * (↑d + 1) * ((pb HT) f) (c • x✝) + ((pb HT) f) q
      obtain ⟨p,h,e⟩ := a
      --> h : p ∈ VV hk d;  e : ∀ (f : ↥HH), ((HQ k) f) x✝ = 2 * k * (↑d + 1) * ((pb HT) f) x✝ + ((pb HT) f) p
      exact ⟨c•p,Submodule.smul_mem _ _ h,fun f => by simp only [map_smul,e,smul_eq_mul]; /-> o : (LinearMap.pi fun p => (pb HT).flip (mh hk (↑p).1 (↑p).2)) f✝ = 0  ⊢ c * (2 * k * (↑d + 1) * ((pb HT) f) x✝ + ((pb HT) f) p) = 2 * k * (↑d + 1) * (c * ((pb HT) f) x✝) + c * ((pb HT) f) p -/ ring⟩
  --> ⊢ ∀ p ∈ VV hk d, inner ℝ (HT f) (HT p) = 0
  · exact fun p h => (Submodule.span_le (p:=LinearMap.ker (pb HT f))).2 (by rintro _ ⟨p,m,rfl⟩; exact congrFun o ⟨p,m⟩) h
end
lemma IS5 : (IS 5).card=55 := by decide +kernel
lemma IS2 : (IS 2).card=5 := by decide +kernel

end
noncomputable section
open MeasureTheory Real Matrix
open Numerics (boys)
def R2 (A : ℕ → ℝ) (x : Space) := ∑ d : Fin 3, (x d-A d)^2
def dt (m A B : ℕ → ℝ) := ∑ d∈Finset.range 3, (m d-A d)*(m d-B d)
def tr1 (x : Space) : Fin 3 → Vc 1 := fun d _ => x d
lemma mp1 : MeasurePreserving tr1 := mptr.comp (volume_preserving_funUnique (Fin 1) Space).symm
def D1 (p : ℝ) : Mx 1 := diagonal fun _ => p
def su (e : ℕ) (d : Fin 3) : ℝ := if d.1=e then 1 else 0
def sv (A : ℕ → ℝ) (e : ℕ) (d : Fin 3) : ℝ := if d.1=e then -A e else 1
section
variable {p : ℝ} (h : 0<p) (m : ℕ → ℝ)
lemma D1g (x) : exp (-p*R2 m x)=exp (-p*dt m 0 0)*∏ d : Fin 3, gau (D1 p) (fun _ => p*m d) (tr1 x d) := by
  simp [gau,D1,R2,dt,tr1,dotProduct,mulVec,Fin.prod_univ_three,Fin.sum_univ_three,Finset.sum_range_succ,←exp_add]; /-> ⊢ -(p * ((x.ofLp 0 - m 0) ^ 2 + (x.ofLp 1 - m 1) ^ 2 + (x.ofLp 2 - m 2) ^ 2)) = -(p * (m 0 * m 0 + m 1 * m 1 + m 2 * m 2)) + (-(x.ofLp 0 * (p * x.ofLp 0)) + 2 * (p * m 0 * x.ofLp 0) + (-(x.ofLp 1 * (p * x.ofLp 1)) + 2 * (p * m 1 * x.ofLp 1)) + (-(x.ofLp 2 * (p * x.ofLp 2)) + 2 * (p * m 2 * x.ofLp 2))) -/ ring
include h
lemma D1p : (D1 p).PosDef := PosDef.diagonal fun _ => h
lemma D1i : D1 p*D1 p⁻¹=1 := by simp [D1,h.ne']
lemma D1z : √(π/p)^3=exp (-p*dt m 0 0)*∏ d : Fin 3, gZ (D1 p) (D1 p⁻¹) (fun _ => p*m d) := by
  simp only [gZ,Finset.prod_mul_distrib,←exp_sum]; rw [mul_left_comm,←exp_add,(exp_eq_one_iff _).2]
  --> ⊢ √(π / p) ^ 3 = (∏ x, √(π ^ 1 / det (D1 p))) * 1
  · simp [D1,-sqrt_div,-sqrt_div']
  --> ⊢ (-p * dt m 0 0 + ∑ x, (fun x_1 => p * m ↑x) ⬝ᵥ D1 p⁻¹ *ᵥ fun x_1 => p * m ↑x) = 0
  simp [D1,dt,dotProduct,mulVec,Fin.sum_univ_three,Finset.sum_range_succ,h.ne']; /-> ⊢ -(p * (m 0 * m 0 + m 1 * m 1 + m 2 * m 2)) + (p * m 0 * m 0 + p * m 1 * m 1 + p * m 2 * m 2) = 0 -/ ring
lemma D1r (c : ℕ → ℝ) : rho 1 (fun d => -c d) (fun d => D1 p⁻¹ *ᵥ fun _ => p*m d)=p*dt m c c*p⁻¹ := by
  simp [rho,af,D1,dt,dotProduct,mulVec,Fin.sum_univ_three,Finset.sum_range_succ]; field_simp; /-> ⊢ (m 0 + -c 0) ^ 2 + (m 1 + -c 1) ^ 2 + (m 2 + -c 2) ^ 2 = (m 0 - c 0) ^ 2 + (m 1 - c 1) ^ 2 + (m 2 - c 2) ^ 2 -/ ring
omit h in
lemma D1x (c : ℕ → ℝ) (x) : rho 1 (fun d => -c d) (tr1 x)=R2 c x := by simp [dotProduct,rho,af,tr1,R2,sub_eq_add_neg]
lemma GS (c) : HI (fun x => exp (-p*R2 m x)/R2 c x) (√(π/p)^3*(2*p*exp (-(p*dt m c c))*boys 0 (-(p*dt m c c)))) := by
  refine (((Cou2 (D1p h) (D1i h) _ _ _ (s:=p⁻¹) (by simp [D1,mulVec]) (by positivity) (D1r h m c)).comp mp1).mul (exp (-p*dt m 0 0))).cg (fun x => ?_) ?_
  --> x : Space
  --> ⊢ rexp (-p * R2 m x) / R2 c x = rexp (-p * dt m 0 0) * ((∏ d, gau (D1 p) (fun x => p * m ↑d) (tr1 x d)) / rho 1 (fun d => -c ↑d) (tr1 x))
  · rw [D1g,D1x]; /-> ⊢ (rexp (-p * dt m 0 0) * ∏ d, …) / R2 c x = rexp (-p * dt m 0 0) * ((∏ d, gau (D1 p) (fun x => p * m ↑d) (tr1 x d)) / R2 c x) -/ ring
  --> ⊢ √(π / p) ^ 3 * … = rexp (-p * dt m 0 0) * ((∏ d, gZ (D1 p) (D1 p⁻¹) fun x => p * m ↑d) * (2 / p⁻¹ * rexp (-(p * dt m c c)) * boys 0 (-(p * dt m c c))))
  · rw [D1z h m,div_inv_eq_mul]; /-> ⊢ (rexp (-p * dt m 0 0) * ∏ d, …) * (2 * p * rexp (-(p * dt m c c)) * boys 0 (-(p * dt m c c))) = rexp (-p * dt m 0 0) * ((∏ d, gZ (D1 p) (D1 p⁻¹) fun x => p * m ↑d) * (2 * p * rexp (-(p * dt m c c)) * boys 0 (-(p * dt m c c)))) -/ ring
lemma GC (c A) (u v : ℝ) : HI (fun x => (u+v*R2 A x)*exp (-p*R2 m x)/√(R2 c x)) (√(π/p)^3*(2*√(p/π)*((u+v*(3/(2*p)+dt m A A))*boys 0 (p*dt m c c)+v*(-3/(2*p)-2*dt m A c)*boys 1 (p*dt m c c)+v*dt m c c*boys 2 (p*dt m c c)))) := by
  have I e (he : e∈Finset.range 4) := (Cou (D1p h) (D1i h) _ (fun d => (fun _ => su e d,sv A e d)) (fun d => (fun _ => su e d,sv A e d)) _ _ (s:=p⁻¹) (by simp [D1,mulVec]) (by positivity) (D1r h m c) (if e=3 then 1 else 1/(2*p)+(m e-A e)^2) (if e=3 then 0 else -1/(2*p)-2*(m e-A e)*(m e-c e)) (if e=3 then 0 else (m e-c e)^2) (fun T => by
    --> e : ℕ;  he : e ∈ Finset.range 4;  T : ℝ
    --> ⊢ ∏ d, QT (D1 p⁻¹) (fun x => p * m ↑d) (fun x => su e d, sv A e d) (fun x => su e d, sv A e d) (1, -c ↑d) (T / p⁻¹) = (if e = 3 then 1 else 1 / (2 * p) + (m e - A e) ^ 2) + (if e = 3 then 0 else -1 / (2 * p) - 2 * (m e - A e) * (m e - c e)) * T + (if e = 3 then 0 else (m e - c e) ^ 2) * T ^ 2
    rw [Finset.mem_range] at he
    --> he : e < 4
    interval_cases e <;> simp [Fin.prod_univ_three,QT,af,cv,D1,dotProduct,mulVec,su,sv] <;> field_simp <;> ring)).mul (if e=3 then u else v)
  refine (((HI.sum _ I).comp mp1).mul (exp (-p*dt m 0 0))).cg (fun x => ?_) ?_
  --> x : Space
  --> ⊢ … = rexp (-p * dt m 0 0) * ∑ i ∈ Finset.range 4, (if i = 3 then u else v) * (FF (D1 p) (fun d x => p * m ↑d) (fun d => (fun x => su i d, sv A i d)) (fun d => (fun x => su i d, sv A i d)) (tr1 x) / √(rho 1 (fun d => -c ↑d) (tr1 x)))
  · rw [D1g,D1x]; generalize √(R2 c x)=y
    --> y : ℝ
    --> ⊢ (u + v * R2 A x) * (rexp (-p * dt m 0 0) * ∏ d, gau (D1 p) (fun x => p * m ↑d) (tr1 x d)) / y = rexp (-p * dt m 0 0) * ∑ i ∈ Finset.range 4, (if i = 3 then u else v) * (… / y)
    simp [FF,af,dotProduct,su,sv,R2,tr1,Fin.prod_univ_three,Fin.sum_univ_three,Finset.sum_range_succ]; ring
  --> ⊢ √(π / p) ^ 3 * … = rexp (-p * dt m 0 0) * ∑ i ∈ Finset.range 4, (if i = 3 then u else v) * ((∏ d, gZ (D1 p) (D1 p⁻¹) fun x => p * m ↑d) * (2 * √(1 / p⁻¹ / π) * ((if i = 3 then 1 else 1 / (2 * p) + (m i - A i) ^ 2) * boys 0 (p * dt m c c) + (if i = 3 then 0 else -1 / (2 * p) - 2 * (m i - A i) * (m i - c i)) * boys 1 (p * dt m c c) + (if i = 3 then 0 else (m i - c i) ^ 2) * boys 2 (p * dt m c c))))
  · rw [D1z h m]; generalize p*dt m c c=y; simp [Finset.sum_range_succ,dt]; /-> y : ℝ  ⊢ (long) -/ ring
lemma GP (A B) (u v u' v' : ℝ) : HI (fun x => (u+v*R2 A x)*(u'+v'*R2 B x)*exp (-p*R2 m x)) (√(π/p)^3*((u+v*(3/(2*p)+dt m A A))*(u'+v'*(3/(2*p)+dt m B B))+v*v'*(3/(2*p^2)+2/p*dt m A B))) := by
  have I e f := (HI.prod fun d : Fin 3 => J4 (D1p h) (D1i h) (fun _ => p*m d) (fun _ => su e d,sv A e d) (fun _ => su f d,sv B f d)).mul ((if e=3 then u else v)*(if f=3 then u' else v'))
  refine (((HI.sum (.range 4) fun e _ => HI.sum (.range 4) fun f _ => I e f).comp mp1).mul (exp (-p*dt m 0 0))).cg (fun x => ?_) ?_
  --> x : Space
  --> ⊢ … = rexp (-p * dt m 0 0) * ∑ i ∈ Finset.range 4, ∑ i_1 ∈ Finset.range 4, ((if i = 3 then u else v) * if i_1 = 3 then u' else v') * ∏ i_2, af (fun x => su i i_2, sv A i i_2) (tr1 x i_2) ^ 2 * af (fun x => su i_1 i_2, sv B i_1 i_2) (tr1 x i_2) ^ 2 * gau (D1 p) (fun x => p * m ↑i_2) (tr1 x i_2)
  · rw [D1g]
    --> ⊢ … * (rexp (-p * dt m 0 0) * ∏ d, gau (D1 p) (fun x => p * m ↑d) (tr1 x d)) = …
    simp [af,dotProduct,su,sv,R2,tr1,Fin.prod_univ_three,Fin.sum_univ_three,Finset.sum_range_succ]; ring
  · rw [D1z h m]; simp [Finset.sum_range_succ,dt,Fin.prod_univ_three,af,cv,D1,dotProduct,mulVec,su,sv,h.ne']; ring
end
open Numerics (al ctr aa cc ZZ T0)
def lb (i : ℕ) (x : Space) := exp (-al i*R2 (ctr i) x)
def ql (C i : ℕ) (x : Space) := (3*aa C*al i+cc C+ -2*aa C*al i^2*R2 (ctr i) x-ZZ C/√(R2 (Numerics.pos C) x))*lb i x
lemma alp (i) : 0<al i := lt_max_of_lt_right (by norm_num)
lemma R2p (A x) : 0≤R2 A x := by unfold R2; /-> ⊢ 0 ≤ ∑ d, (x.ofLp d - A ↑d) ^ 2 -/ positivity
lemma T0I (C i j) : HI (fun x => lb i x*lb j x) (T0 C 0 i j) ∧ HI (fun x => lb i x*ql C j x) (T0 C 1 i j) ∧ HI (fun x => ql C i x*ql C j x) (T0 C 2 i j) ∧ Integrable fun x => ((1+R2 (ctr i) x)*lb i x)*((1+R2 (ctr j) x)*lb j x) := by
  have h := add_pos (alp i) (alp j)
  --> h : 0 < al i + al j
  obtain ⟨m,hm⟩ : ∃ m : ℕ → ℝ, ∀ d, (al i*ctr i d+al j*ctr j d)/(al i+al j)=m d := ⟨_,fun _ => rfl⟩
  obtain ⟨S,hS⟩ : ∃ S, exp (-(al i*al j/(al i+al j)*∑ d∈Finset.range 3, (ctr i d-ctr j d)^2))=S := ⟨_,rfl⟩
  have e x : exp (-(al i+al j)*R2 m x)=lb i x*lb j x/S := by
    simp only [←hS,lb,←exp_add,←exp_sub,R2,←hm]; congr 1
    --> ⊢ -(al i + al j) * ∑ x_1, (x.ofLp x_1 - (al i * ctr i ↑x_1 + al j * ctr j ↑x_1) / (al i + al j)) ^ 2 = -al i * ∑ x_1, (x.ofLp x_1 - ctr i ↑x_1) ^ 2 + -al j * ∑ x_1, (x.ofLp x_1 - ctr j ↑x_1) ^ 2 - -(al i * al j / (al i + al j) * ∑ d ∈ Finset.range 3, (ctr i d - ctr j d) ^ 2)
    simp [Fin.sum_univ_three,Finset.sum_range_succ]; field_simp; ring
  have S0 : S≠0 := hS ▸ exp_ne_zero _
  let u l := 3*aa C*al l+cc C
  let v l := -2*aa C*al l^2
  have P := GP h m (ctr i) (ctr j)
  --> P : ∀ (u v u' v' : ℝ), HI (fun x => (u + v * R2 (ctr i) x) * (u' + v' * R2 (ctr j) x) * rexp (-(al i + al j) * R2 m x)) (√(π / (al i + al j)) ^ 3 * ((u + v * (3 / (2 * (al i + al j)) + dt m (ctr i) (ctr i))) * (u' + v' * (3 / (2 * (al i + al j)) + dt m (ctr j) (ctr j))) + v * v' * (3 / (2 * (al i + al j) ^ 2) + 2 / (al i + al j) * dt m (ctr i) (ctr j))))
  have Q l u v := (GC h m (Numerics.pos C) (ctr l) u v).mul (ZZ C)
  refine ⟨((P 1 0 1 0).mul S).cg (fun x => ?a) ?e,(((P 1 0 (u j) (v j)).sub (Q j 1 0)).mul S).cg (fun x => ?b) ?f,(((((P (u i) (v i) (u j) (v j)).sub (Q i (u i) (v i))).sub (Q j (u j) (v j))).add ((GS h m (Numerics.pos C)).mul (ZZ C^2))).mul S).cg (fun x => ?c) ?g,(((P 1 1 1 1).mul S).cg (fun x => ?d) rfl).1⟩
  --> x : Space
  --> ⊢ lb i x * lb j x = S * ((1 + 0 * R2 (ctr i) x) * (1 + 0 * R2 (ctr j) x) * rexp (-(al i + al j) * R2 m x))
  case a | b | d => simp only [e,ql,u,v]; field_simp <;> ring
  case c =>
    --> x : Space
    --> ⊢ ql C i x * ql C j x = S * ((u i + v i * R2 (ctr i) x) * (u j + v j * R2 (ctr j) x) * rexp (-(al i + al j) * R2 m x) - ZZ C * ((u i + v i * R2 (ctr i) x) * rexp (-(al i + al j) * R2 m x) / √(R2 (Numerics.pos C) x)) - ZZ C * ((u j + v j * R2 (ctr j) x) * rexp (-(al i + al j) * R2 m x) / √(R2 (Numerics.pos C) x)) + ZZ C ^ 2 * (rexp (-(al i + al j) * R2 m x) / R2 (Numerics.pos C) x))
    simp only [e,ql,u,v]; have := sq_sqrt (R2p (Numerics.pos C) x)
    --> this : √(R2 (Numerics.pos C) x) ^ 2 = R2 (Numerics.pos C) x  ⊢ (long)
    generalize √(R2 _ x)=y at *; rw [←this]; simp only [div_eq_mul_inv,←inv_pow]; generalize y⁻¹=z; field_simp; /-> y : ℝ;  this : y ^ 2 = R2 (Numerics.pos C) x;  z : ℝ  ⊢ (long) -/ ring
  --> ⊢ T0 C 0 i j = S * (√(π / (al i + al j)) ^ 3 * ((1 + 0 * (3 / (2 * (al i + al j)) + dt m (ctr i) (ctr i))) * (1 + 0 * (3 / (2 * (al i + al j)) + dt m (ctr j) (ctr j))) + 0 * 0 * (3 / (2 * (al i + al j) ^ 2) + 2 / (al i + al j) * dt m (ctr i) (ctr j))))
  all_goals
    simp only [T0,hm,hS]; norm_num [dt,←sq,u,v,-mul_eq_mul_left_iff] <;> ring

end
noncomputable section
open MeasureTheory Real
open Finset (range)
open Numerics (al ctr aa cc ZZ T0 T5 M wi BB OB ss psd ee dd)
def GG : Submodule ℝ Fn where
  carrier := {f | Differentiable ℝ f ∧ LL f ∧ (∃ B, ∀ x, |f x|≤B) ∧ ∀ i, LL fun x => fderiv ℝ f x (ev i)}
  zero_mem' := ⟨differentiable_const _,MemLp.zero,⟨0,by simp⟩,by simp [LL]⟩
  add_mem' := by
    --> ⊢ ∀ {a b : Space → ℝ}, a ∈ {f | Differentiable ℝ f ∧ LL f ∧ (∃ B, ∀ (x : Space), |f x| ≤ B) ∧ ∀ (i : Fin 3), LL fun x => (fderiv ℝ f x) (ev i)} → b ∈ {f | Differentiable ℝ f ∧ LL f ∧ (∃ B, ∀ (x : Space), |f x| ≤ B) ∧ ∀ (i : Fin 3), LL fun x => (fderiv ℝ f x) (ev i)} → a + b ∈ {f | Differentiable ℝ f ∧ LL f ∧ (∃ B, ∀ (x : Space), |f x| ≤ B) ∧ ∀ (i : Fin 3), LL fun x => (fderiv ℝ f x) (ev i)}
    rintro f g ⟨a,b,⟨B,c⟩,d⟩ ⟨p,q,⟨C,r⟩,s⟩
    --> f g : Space → ℝ;  a : Differentiable ℝ f;  b : LL f
    --> d : ∀ (i : Fin 3), LL fun x => (fderiv ℝ f x) (ev i);  B : ℝ;  c : ∀ (x : Space), |f x| ≤ B
    --> p : Differentiable ℝ g;  q : LL g;  s : ∀ (i : Fin 3), LL fun x => (fderiv ℝ g x) (ev i);  C : ℝ
    --> r : ∀ (x : Space), |g x| ≤ C
    --> ⊢ f + g ∈ {f | Differentiable ℝ f ∧ LL f ∧ (∃ B, ∀ (x : Space), |f x| ≤ B) ∧ ∀ (i : Fin 3), LL fun x => (fderiv ℝ f x) (ev i)}
    exact ⟨a.add p,b.add q,⟨B+C,fun x => (abs_add_le _ _).trans (add_le_add (c x) (r x))⟩,fun i => by simp only [fderiv_add (a _) (p _)]; /-> i : Fin 3  ⊢ LL fun x => (fderiv ℝ f x + fderiv ℝ g x) (ev i) -/ exact (d i).add (s i)⟩
  smul_mem' := by
    --> ⊢ ∀ (c : ℝ) {x : Space → ℝ}, x ∈ {f | Differentiable ℝ f ∧ LL f ∧ (∃ B, ∀ (x : Space), |f x| ≤ B) ∧ ∀ (i : Fin 3), LL fun x => (fderiv ℝ f x) (ev i)} → c • x ∈ {f | Differentiable ℝ f ∧ LL f ∧ (∃ B, ∀ (x : Space), |f x| ≤ B) ∧ ∀ (i : Fin 3), LL fun x => (fderiv ℝ f x) (ev i)}
    rintro t f ⟨a,b,⟨B,c⟩,d⟩
    --> t : ℝ;  f : Space → ℝ;  a : Differentiable ℝ f;  b : LL f
    --> d : ∀ (i : Fin 3), LL fun x => (fderiv ℝ f x) (ev i);  B : ℝ;  c : ∀ (x : Space), |f x| ≤ B
    --> ⊢ t • f ∈ {f | Differentiable ℝ f ∧ LL f ∧ (∃ B, ∀ (x : Space), |f x| ≤ B) ∧ ∀ (i : Fin 3), LL fun x => (fderiv ℝ f x) (ev i)}
    exact ⟨a.const_smul t,b.const_mul t,⟨|t| *B,fun x => (abs_mul _ _).trans_le (by gcongr; exact c x)⟩,fun i => by simp only [fderiv_const_smul (a _)]; /-> i : Fin 3  ⊢ LL fun x => (t • fderiv ℝ f x) (ev i) -/ exact (d i).const_mul t⟩
lemma HDf {f : Fn} (h : Differentiable ℝ f) (i x) : HD f i x (fderiv ℝ f x (ev i)) := (h x).hasFDerivAt.hasLineDerivAt _
def nuP (C : ℕ) : Space := WithLp.toLp 2 fun d => Numerics.pos C d
lemma nuR (C x) : √(R2 (Numerics.pos C) x)=‖x-nuP C‖ := by rw [nrm]; /-> ⊢ √(R2 (Numerics.pos C) x) = √(∑ d, (x - nuP C).ofLp d ^ 2) -/ rfl
lemma LL.tr {f} (h : LL f) (c) : LL fun x => f (x+c) := h.comp_measurePreserving (measurePreserving_add_right _ c)
lemma Gr (f : GG) (c) : LL fun x => f.1 (x+c)/‖x‖ := by
  obtain ⟨f,a,b,⟨B,h⟩,-⟩ := f
  --> f : Space → ℝ;  a : Differentiable ℝ f;  b : LL f
  --> right✝ : ∀ (i : Fin 3), LL fun x => (fderiv ℝ f x) (ev i);  B : ℝ;  h : ∀ (x : Space), |f x| ≤ B
  --> ⊢ LL fun x => ↑⟨f, ⋯⟩ (x + c) / ‖x‖
  have := a.continuous
  --> this : Continuous f
  have B0 := (abs_nonneg _).trans (h 0)
  --> B0 : 0 ≤ B
  refine ((b.tr c).norm.add ((Lexp one_pos 0).const_mul (B*exp 1))).mono' (Measurable.aestronglyMeasurable (by dsimp; fun_prop)) (.of_forall fun x => ?_)
  --> x : Space
  --> ⊢ ‖↑⟨f, ⋯⟩ (x + c) / ‖x‖‖ ≤ ((fun x => ‖f (x + c)‖) + fun x => B * rexp 1 * (‖x‖ ^ 0 / ‖x‖ * rexp (-1 * ‖x‖))) x
  simp
  --> ⊢ |f (x + c)| / ‖x‖ ≤ |f (x + c)| + B * rexp 1 * (‖x‖⁻¹ * rexp (-‖x‖))
  rcases le_total 1 ‖x‖ with l|l
  --> l : 1 ≤ ‖x‖
  · exact le_add_of_le_of_nonneg (div_le_self (abs_nonneg _) l) (by positivity)
  --> l : ‖x‖ ≤ 1
  refine le_add_of_nonneg_of_le (abs_nonneg _) ?_
  --> ⊢ |f (x + c)| / ‖x‖ ≤ B * rexp 1 * (‖x‖⁻¹ * rexp (-‖x‖))
  calc _ ≤ B*exp (1+ -‖x‖)/‖x‖ := by gcongr; /-> ⊢ |f (x + c)| ≤ B * rexp (1 + -‖x‖) -/ exact (h _).trans (le_mul_of_one_le_right B0 (one_le_exp (by linarith)))
    _ = _ := by rw [exp_add]; /-> ⊢ B * (rexp 1 * rexp (-‖x‖)) / ‖x‖ = B * rexp 1 * (‖x‖⁻¹ * rexp (-‖x‖)) -/ ring
lemma Gr' (f : GG) (c) : LL fun x => f.1 x/‖x-c‖ := by simpa [sub_eq_add_neg] using (Gr f c).tr (-c)
def toH (c : Space) : GG →ₗ[ℝ] HH where
  toFun f := ⟨fun x => f.1 (x+c),f.2.2.1.tr c,Gr f c,fun i => ⟨_,(f.2.2.2.2 i).tr c,fun x _ => by simpa only [HD,add_right_comm] using HDf f.2.1 i (x+c)⟩⟩
  map_add' _ _ := rfl
  map_smul' _ _ := rfl
def GZ : GG →ₗ[ℝ] L2s where
  toFun f := f.2.2.1.toLp _
  map_add' _ _ := rfl
  map_smul' _ _ := rfl
lemma GZa (f g) : inner ℝ (GZ f) (GZ g)=∫ x, f.1 x*g.1 x := inL f.2.2.1 g.2.2.1
def kC (C : ℕ) : ℝ := if C=0 then 7/(6*0.78125) else 1/(3*0.21875)
def qq (C : ℕ) := ((aa C/2)•HQ (kC C)-ZZ C•pb HT).compl₁₂ (toH (nuP C)) (toH (nuP C))
def Gk (f g : Fn) := ∑ i, ∫ x, fderiv ℝ f x (ev i)*fderiv ℝ g x (ev i)
lemma qqa (C f g) : qq C f g=aa C/2*Gk f.1 g.1+cc C*(∫ x, f.1 x*g.1 x)-ZZ C*∫ x, f.1 x*(g.1 x/‖x-nuP C‖) := by
  have a (f : GG) c i x : pd i (toH c f).1 x=fderiv ℝ f.1 (x+c) (ev i) := HD.eq (f:=fun x => f.1 (x+c)) (by simpa only [HD,add_right_comm] using HDf f.2.1 i (x+c))
  have b (f : GG) c x : (toH c f).1 x=f.1 (x+c) := rfl
  have c : cc C=aa C/2*kC C^2 := by unfold Numerics.cc aa kC; /-> ⊢ (if C = 0 then 49 / (72 * 0.78125) else 1 / (18 * 0.21875)) = (if C = 0 then 0.78125 else 0.21875) / 2 * (if C = 0 then 7 / (6 * 0.78125) else 1 / (3 * 0.21875)) ^ 2 -/ split_ifs <;> norm_num
  have t (F : Fn) := integral_add_right_eq_self (μ:=volume) F (nuP C)
  --> t : ∀ (F : Space → ℝ), ∫ (x : Space), F (x + nuP C) = ∫ (x : Space), F x
  have u := t fun x => f.1 x*(g.1 x/‖x-nuP C‖)
  --> u : ∫ (x : Space), ↑f (x + nuP C) * (↑g (x + nuP C) / ‖x + nuP C - nuP C‖) = ∫ (x : Space), ↑f x * (↑g x / ‖x - nuP C‖)
  simp only [add_sub_cancel_right] at u
  --> u : ∫ (x : Space), ↑f (x + nuP C) * (↑g (x + nuP C) / ‖x‖) = ∫ (x : Space), ↑f x * (↑g x / ‖x - nuP C‖)
  simp only [qq,LinearMap.compl₁₂_apply,LinearMap.sub_apply,LinearMap.smul_apply,smul_eq_mul,HQa,HTa,a,b,c,Gk,u,t fun x => f.1 x*g.1 x,fun i => t fun x => fderiv ℝ f.1 x (ev i)*fderiv ℝ g.1 x (ev i)]; /-> ⊢ aa C / 2 * ((∑ x, ∫ (x_1 : Space), (fderiv ℝ (↑f) x_1) (ev x) * (fderiv ℝ (↑g) x_1) (ev x)) + kC C ^ 2 * ∫ (x : Space), ↑f x * ↑g x) - … = ((aa C / 2 * ∑ i, ∫ (x : Space), (fderiv ℝ (↑f) x) (ev i) * (fderiv ℝ (↑g) x) (ev i)) + aa C / 2 * kC C ^ 2 * ∫ (x : Space), ↑f x * ↑g x) - ZZ C * ∫ (x : Space), ↑f x * (↑g x / ‖x - nuP C‖) -/ ring
lemma qqs (C f g) : qq C f g=qq C g f := by simp only [qqa,Gk,←mul_div_assoc,mul_comm]
lemma LLs {f : Fn} (m : Measurable f) (h : Integrable fun x => f x*f x) : LL f := (memLp_two_iff_integrable_sq m.aestronglyMeasurable).2 (by simpa only [sq] using h)
lemma lbD (i) : Differentiable ℝ (lb i) := by unfold lb R2; /-> ⊢ Differentiable ℝ fun x => rexp (-al i * ∑ d, (x.ofLp d - ctr i ↑d) ^ 2) -/ fun_prop
@[fun_prop] lemma lbC (i) : Continuous (lb i) := (lbD i).continuous
lemma lbL (i) : LL (lb i) := LLs (by fun_prop) (T0I 0 i i).1.1
lemma qlL (C i) : LL (ql C i) := LLs (by unfold ql R2; fun_prop) (T0I C i i).2.2.1.1
lemma lbP (i) (d : Fin 3) (n) (h : n=1 ∨ n=2) : LL fun x => (x d-ctr i d)^n*lb i x := by
  refine (LLs (by unfold R2; fun_prop) (T0I 0 i i).2.2.2).mono' (by fun_prop) (.of_forall fun x => ?_)
  --> x : Space  ⊢ ‖(x.ofLp d - ctr i ↑d) ^ n * lb i x‖ ≤ (1 + R2 (ctr i) x) * lb i x
  have p : 0≤lb i x := exp_nonneg _
  rw [norm_mul,norm_of_nonneg p]; gcongr
  --> ⊢ ‖(x.ofLp d - ctr i ↑d) ^ n‖ ≤ 1 + R2 (ctr i) x
  have : (x d-ctr i d)^2≤R2 (ctr i) x := Finset.single_le_sum (f:=fun d : Fin 3 => (x d-ctr i d)^2) (fun _ _ => sq_nonneg _) (Finset.mem_univ d)
  generalize x d-ctr i d=y at *
  --> y : ℝ;  this : y ^ 2 ≤ R2 (ctr i) x  ⊢ ‖y ^ n‖ ≤ 1 + R2 (ctr i) x
  rcases h with rfl|rfl <;> simp <;> nlinarith [sq_abs y,sq_nonneg (|y|-1)]
lemma lbd (i d x) : HD (lb i) d x (-2*al i*((x d-ctr i d)^1*lb i x)) := by
  refine ((HasDerivAt.fun_sum (u:=.univ) fun (l : Fin 3) _ => (HasDerivAt.sub_const (ctr i l) (HDc d l x)).fun_pow 2).const_mul (-al i)).exp.congr_deriv ?_
  --> ⊢ rexp (-al i * ∑ i_1, ((fun x => x.ofLp i_1) (x + 0 • ev d) - ctr i ↑i_1) ^ 2) * (-al i * ∑ i_1, ↑2 * ((fun x => x.ofLp i_1) (x + 0 • ev d) - ctr i ↑i_1) ^ (2 - 1) * if i_1 = d then 1 else 0) = -2 * al i * …
  simp [lb,R2]; /-> ⊢ rexp (-(al i * ∑ x_1, (x.ofLp x_1 - ctr i ↑x_1) ^ 2)) * (al i * (2 * (x.ofLp d - ctr i ↑d))) = 2 * al i * ((x.ofLp d - ctr i ↑d) * rexp (-(al i * ∑ x_1, (x.ofLp x_1 - ctr i ↑x_1) ^ 2))) -/ ring
lemma lbf (i d x) : fderiv ℝ (lb i) x (ev d)= -2*al i*((x d-ctr i d)^1*lb i x) := HasDerivAt.unique (HDf (lbD i) d x) (lbd i d x)
def lG (i : ℕ) : GG := ⟨lb i,lbD i,lbL i,⟨1,fun x => by simpa [lb] using mul_nonneg (alp i).le (R2p (ctr i) x)⟩,fun d => by simp only [lbf]; /-> ⊢ LL fun x => -2 * al i * ((x.ofLp d - ctr i ↑d) ^ 1 * lb i x) -/ exact (lbP i d 1 (by simp)).const_mul _⟩
def qL (C i : ℕ) : L2s := (qlL C i).toLp _
lemma qql (C f i) : qq C f (lG i)=inner ℝ (GZ f) (qL C i) := by
  let g (d : Fin 3) (x : Space) := 4*al i^2*((x d-ctr i d)^2*lb i x)-2*al i*lb i x
  have l d : LL (g d) := ((lbP i d 2 (by simp)).const_mul _).sub ((lbL i).const_mul _)
  have hh d x : HD (fun x => -2*al i*((x d-ctr i d.1)^1*lb i x)) d x (g d x) := by
    have := (((HasDerivAt.sub_const (ctr i d.1) (HDc d d x)).fun_pow 1).fun_mul (lbd i d x)).const_mul (-2*al i)
    --> this : HasDerivAt (fun y => -2 * al i * (((fun x => x.ofLp d) (x + y • ev d) - ctr i ↑d) ^ 1 * lb i (x + y • ev d))) (-2 * al i * ((↑1 * ((fun x => x.ofLp d) (x + 0 • ev d) - ctr i ↑d) ^ (1 - 1) * if d = d then 1 else 0) * lb i (x + 0 • ev d) + ((fun x => x.ofLp d) (x + 0 • ev d) - ctr i ↑d) ^ 1 * (-2 * al i * ((x.ofLp d - ctr i ↑d) ^ 1 * lb i x)))) 0
    refine HasDerivAt.congr_deriv this ?_
    --> ⊢ -2 * al i * ((↑1 * ((fun x => x.ofLp d) (x + 0 • ev d) - ctr i ↑d) ^ (1 - 1) * if d = d then 1 else 0) * lb i (x + 0 • ev d) + ((fun x => x.ofLp d) (x + 0 • ev d) - ctr i ↑d) ^ 1 * (-2 * al i * …)) = g d x
    simp [g]; /-> ⊢ -(2 * al i * (lb i x + -((x.ofLp d - ctr i ↑d) * (2 * al i * ((x.ofLp d - ctr i ↑d) * lb i x))))) = 4 * al i ^ 2 * ((x.ofLp d - ctr i ↑d) ^ 2 * lb i x) - 2 * al i * lb i x -/ ring
  have I d := ibp (g:=fun x => -2*al i*((x d-ctr i d.1)^1*lb i x)) (fun x _ => HDf f.2.1 d x) (fun x _ => hh d x) f.2.2.1 ((lbP i d 1 (by simp)).const_mul _) (f.2.2.2.2 d) (l d)
  --> I : ∀ (d : Fin 3), ∫ (x : Space), (fderiv ℝ (↑f) x) (ev d) * (-2 * al i * ((x.ofLp d - ctr i ↑d) ^ 1 * lb i x)) = -∫ (x : Space), ↑f x * g d x
  have H {g} (h : LL g) : HI (fun x => f.1 x*g x) _ := ⟨f.2.2.1.im h,rfl⟩
  --> H : ∀ {g : Space → ℝ}, LL g → HI (fun x => ↑f x * g x) (∫ (x : Space), (fun x => ↑f x * g x) x)
  refine Eq.symm ((inL f.2.2.1 (qlL C i)).trans (((((HI.sum .univ fun d _ => H (l d)).mul (-aa C/2)).add ((H (lbL i)).mul (cc C))).sub ((H (Gr' (lG i) (nuP C))).mul (ZZ C))).cg (fun x => ?_) ?_).2)
  --> x : Space
  --> ⊢ ↑f x * ql C i x = -aa C / 2 * ∑ i, ↑f x * g i x + cc C * (↑f x * lb i x) - ZZ C * (↑f x * (↑(lG i) x / ‖x - nuP C‖))
  · simp only [ql,nuR]; simp only [g,lG,R2,Fin.sum_univ_three]; ring
  --> ⊢ ((qq C) f) (lG i) = ((-aa C / 2 * ∑ i, ∫ (x : Space), (fun x => ↑f x * g i x) x) + cc C * ∫ (x : Space), (fun x => ↑f x * lb i x) x) - ZZ C * ∫ (x : Space), (fun x => ↑f x * (↑(lG i) x / ‖x - nuP C‖)) x
  · simp only [qqa,Gk,lG,lbf,I,Finset.sum_neg_distrib]; /-> ⊢ ((aa C / 2 * -∑ x, ∫ (x_1 : Space), ↑f x_1 * g x x_1) + cc C * ∫ (x : Space), ↑f x * lb i x) - ZZ C * ∫ (x : Space), ↑f x * (lb i x / ‖x - nuP C‖) = ((-aa C / 2 * ∑ x, ∫ (x_1 : Space), ↑f x_1 * g x x_1) + cc C * ∫ (x : Space), ↑f x * lb i x) - ZZ C * ∫ (x : Space), ↑f x * (lb i x / ‖x - nuP C‖) -/ ring
def Lc {E} [AddCommGroup E] [Module ℝ E] (v : ℕ → E) (k : ℕ) := ∑ t∈range (Numerics.n2 k), Numerics.c2 k t•∑ s∈range (Numerics.n1 (Numerics.i2 k t)), Numerics.c1 (Numerics.i2 k t) s•v (Numerics.i1 (Numerics.i2 k t) s)
lemma T5I {u v : ℕ → L2s} {C K} (h : ∀ i j, inner ℝ (u i) (v j)=T0 C K i j) (k l) : inner ℝ (Lc u k) (Lc v (if K=0 then l else wi C l))=T5 C K k l := by
  unfold Lc T5 Numerics.T4 Numerics.T3 Numerics.T2 Numerics.T1
  iterate 2
    rw [sum_inner]; refine Finset.sum_congr rfl fun _ _ => ?_; rw [real_inner_smul_left]; congr 1
    rw [inner_sum]; refine Finset.sum_congr rfl fun _ _ => ?_; rw [real_inner_smul_right]; congr 1
  --> x✝⁶ : x✝⁷ ∈ range (Numerics.n2 k);  x✝⁴ : x✝⁵ ∈ range (Numerics.n2 (if K = 0 then l else wi C l))
  --> x✝² : x✝³ ∈ range (Numerics.n1 (Numerics.i2 k x✝⁷))
  --> x✝ : x✝¹ ∈ range (Numerics.n1 (Numerics.i2 (if K = 0 then l else wi C l) x✝⁵))
  --> ⊢ inner ℝ (u (Numerics.i1 (Numerics.i2 k x✝⁷) x✝³)) (v (Numerics.i1 (Numerics.i2 (if K = 0 then l else wi C l) x✝⁵) x✝¹)) = T0 C K (Numerics.i1 (Numerics.i2 k x✝⁷) x✝³) (Numerics.i1 (Numerics.i2 (if K = 0 then l else wi C l) x✝⁵) x✝¹)
  apply h
def ph (k : ℕ) : GG := Lc lG k
lemma phZ (k) : GZ (ph k)=Lc (fun i => GZ (lG i)) k := by simp only [ph,Lc,map_sum,map_smul]
lemma qqp (C f k) : qq C f (ph k)=inner ℝ (GZ f) (Lc (qL C) k) := by simp only [ph,Lc,map_sum,map_smul,qql,inner_sum,real_inner_smul_right,smul_eq_mul]
lemma T50 (k l) : inner ℝ (GZ (ph k)) (GZ (ph l))=T5 0 0 k l := by rw [phZ,phZ]; /-> ⊢ inner ℝ (Lc (fun i => GZ (lG i)) k) (Lc (fun i => GZ (lG i)) l) = T5 0 0 k l -/ exact T5I (K:=0) (fun i j => (GZa _ _).trans (T0I 0 i j).1.2) k l
lemma T51 (C k l) : inner ℝ (GZ (ph k)) (Lc (qL C) (wi C l))=T5 C 1 k l := by rw [phZ]; /-> ⊢ inner ℝ (Lc (fun i => GZ (lG i)) k) (Lc (qL C) (wi C l)) = T5 C 1 k l -/ exact T5I (K:=1) (fun i j => (inL (lbL i) (qlL C j)).trans (T0I C i j).2.1.2) k l
lemma T52 (C k l) : inner ℝ (Lc (qL C) k) (Lc (qL C) (wi C l))=T5 C 2 k l := T5I (K:=2) (fun i j => (inL (qlL C i) (qlL C j)).trans (T0I C i j).2.2.1.2) k l
def qf (n : ℕ) (m : ℕ → ℕ → ℝ) (z : ℕ → ℝ) := ∑ i∈range n, ∑ j∈range n, z i*m i j*z j
lemma qfi (n) (z : ℕ → ℝ) (u v : ℕ → L2s) : inner ℝ (∑ i∈range n, z i•u i) (∑ i∈range n, z i•v i)=qf n (fun i j => inner ℝ (u i) (v j)) z := by
  rw [sum_inner]; simp only [inner_sum,real_inner_smul_left,real_inner_smul_right,qf]; congr! 2; /-> a✝¹ : x✝¹ ∈ range n;  a✝ : x✝ ∈ range n  ⊢ z x✝ * (z x✝¹ * inner ℝ (u x✝¹) (v x✝)) = z x✝¹ * inner ℝ (u x✝¹) (v x✝) * z x✝ -/ ring
lemma qfa (n a b z) : qf n (fun i j => a i j+b i j) z=qf n a z+qf n b z := by simp only [qf,mul_add,add_mul,Finset.sum_add_distrib]
lemma qfs (n a b z) : qf n (fun i j => a i j-b i j) z=qf n a z-qf n b z := by simp only [qf,mul_sub,sub_mul,Finset.sum_sub_distrib]
lemma qfd (n) (a z : ℕ → ℝ) : qf n (fun i j => if i=j then a i else 0) z=∑ i∈range n, a i*z i^2 := Finset.sum_congr rfl fun i h => by simp [Finset.mem_range.1 h]; ring
def FG := psd M fun i j => (if i=j then 1 else 0)-T5 0 0 i j
lemma gram (h : FG) (z : ℕ → ℝ) : ‖∑ i∈range M, z i•GZ (ph i)‖^2≤∑ i∈range M, z i^2 := by
  have : 0≤qf _ _ z := h z
  --> this : 0 ≤ qf M (fun i j => (if i = j then 1 else 0) - T5 0 0 i j) z
  rw [←real_inner_self_eq_norm_sq,qfi]; /-> ⊢ qf M (fun i j => inner ℝ (GZ (ph i)) (GZ (ph j))) z ≤ ∑ i ∈ range M, z i ^ 2 -/ simpa [qfs,qfd,T50] using this
lemma bess (h : FG) (u : L2s) : ∑ i∈range M, inner ℝ (GZ (ph i)) u^2≤‖u‖^2 := by
  have a := gram h fun i => inner ℝ (GZ (ph i)) u
  --> a : ‖∑ i ∈ range M, inner ℝ (GZ (ph i)) u • GZ (ph i)‖ ^ 2 ≤ ∑ i ∈ range M, inner ℝ (GZ (ph i)) u ^ 2
  have b := sq_nonneg ‖∑ i∈range M, inner ℝ (GZ (ph i)) u•GZ (ph i)-u‖
  --> b : 0 ≤ ‖∑ i ∈ range M, inner ℝ (GZ (ph i)) u • GZ (ph i) - u‖ ^ 2
  simp only [norm_sub_sq_real,sum_inner,real_inner_smul_left,←sq] at b; /-> b : 0 ≤ ‖…‖ ^ 2 - 2 * ∑ x ∈ range M, inner ℝ (GZ (ph x)) u ^ 2 + ‖u‖ ^ 2 -/ linarith
def FN (C o n : ℕ) := psd n fun i j => -T5 C 1 (wi C (o+i)) (o+j)-if i=j then 0.5 else 0
lemma negd {C o n d} (h : FN C o n) (c : (IS d).card=n) (z : ZZ C=aa C*kC C*(d+1)) (f : GG) : ∃ y : ℕ → ℝ, ∀ g, g=f-∑ i∈range n, y i•ph (wi C (o+i)) → 0≤qq C g g := by
  obtain ⟨L,hL⟩ := hydro (k:=kC C) (by unfold kC; split_ifs <;> norm_num) d
  --> L : ↥HH →ₗ[ℝ] ↥(IS d) → ℝ
  --> hL : ∀ (f : ↥HH), L f = 0 → 2 * kC C * (↑d + 1) * ((pb HT) f) f ≤ ((HQ (kC C)) f) f
  have a : 0<aa C := by unfold aa; /-> ⊢ 0 < if C = 0 then 0.78125 else 0.21875 -/ split_ifs <;> norm_num
  have P g (e : L (toH (nuP C) g)=0) : 0≤qq C g g := by
    simp only [qq,LinearMap.compl₁₂_apply,LinearMap.sub_apply,LinearMap.smul_apply,smul_eq_mul,z]; /-> ⊢ 0 ≤ aa C / 2 * ((HQ (kC C)) ((toH (nuP C)) g)) ((toH (nuP C)) g) - aa C * kC C * (↑d + 1) * ((pb HT) ((toH (nuP C)) g)) ((toH (nuP C)) g) -/ nlinarith [hL _ e]
  let S := Fintype.linearCombination ℝ fun i : Fin n => ph (wi C (o+i))
  have X (y : Fin n → ℝ) : ∃ x : ℕ → ℝ, (∀ i : Fin n, x i=y i) ∧ S y=∑ i∈range n, x i•ph (wi C (o+i)) := ⟨fun i => if h : i<n then y ⟨i,h⟩ else 0,by simp,by simp [S,Finset.sum_range,Fintype.linearCombination_apply]⟩
  have : Function.Injective (L∘ₗtoH (nuP C)∘ₗS) := by
    rw [injective_iff_map_eq_zero]; intro y e
    --> y : Fin n → ℝ;  e : (L ∘ₗ toH (nuP C) ∘ₗ S) y = 0  ⊢ y = 0
    obtain ⟨x,u,v⟩ := X y
    --> x : ℕ → ℝ;  u : ∀ (i : Fin n), x ↑i = y i;  v : S y = ∑ i ∈ range n, x i • ph (wi C (o + i))
    have p := P (S y) e
    --> p : 0 ≤ ((qq C) (S y)) (S y)
    have q : 0≤qf _ _ x := h x
    --> q : 0 ≤ qf n (fun i j => -T5 C 1 (wi C (o + i)) (o + j) - if i = j then 0.5 else 0) x
    have r : qq C (S y) (S y)= -qf n (fun i j => -T5 C 1 (wi C (o+i)) (o+j)) x := by
      rw [v,LinearMap.map_sum₂]; simp only [LinearMap.map_smul₂]
      --> ⊢ ∑ x_1 ∈ range n, x x_1 • ((qq C) (ph (wi C (o + x_1)))) (∑ i ∈ range n, x i • ph (wi C (o + i))) = …
      simp only [map_sum,map_smul,qqp,T51,qf,smul_eq_mul,Finset.mul_sum,←Finset.sum_neg_distrib]; congr! 2; /-> a✝¹ : x✝¹ ∈ range n;  a✝ : x✝ ∈ range n  ⊢ x x✝¹ * (x x✝ * T5 C 1 (wi C (o + x✝¹)) (o + x✝)) = -(x x✝¹ * -T5 C 1 (wi C (o + x✝¹)) (o + x✝) * x x✝) -/ ring
    rw [qfs,qfd,←Finset.mul_sum] at q
    --> q : 0 ≤ qf n (fun i j => -T5 C 1 (wi C (o + i)) (o + j)) x - 0.5 * ∑ i ∈ range n, x i ^ 2
    ext i; have := Finset.single_le_sum (fun i _ => sq_nonneg (x i)) (Finset.mem_range.2 i.2)
    --> i : Fin n;  this : x ↑i ^ 2 ≤ ∑ x_1 ∈ range n, x x_1 ^ 2  ⊢ y i = 0 i
    rw [←u]; /-> ⊢ x ↑i = 0 i -/ exact sq_nonpos_iff _|>.1 (by linarith)
  obtain ⟨y,e⟩ := (LinearMap.injective_iff_surjective_of_finrank_eq_finrank (by simp [c])).1 this (L (toH (nuP C) f))
  --> y : Fin n → ℝ;  e : (L ∘ₗ toH (nuP C) ∘ₗ S) y = L ((toH (nuP C)) f)
  obtain ⟨x,-,v⟩ := X y
  --> x : ℕ → ℝ;  v : S y = ∑ i ∈ range n, x i • ph (wi C (o + i))
  exact ⟨x,fun g k => P g (by rw [k,←v,map_sub,map_sub,←e]; /-> g : ↥GG;  k : g = f - ∑ i ∈ range n, x i • ph (wi C (o + i))  ⊢ (L ∘ₗ toH (nuP C) ∘ₗ S) y - L ((toH (nuP C)) (S y)) = 0 -/ exact sub_self _)⟩
lemma oneC (h : FG) (C) (f : GG) (z : ℕ → ℝ) (hz : ∀ k∈range M, inner ℝ (GZ (ph k)) (GZ f)=z k) (w) (hw : w=∑ a∈range (M+60), z a•ph (wi C a)) (p : 0≤qq C (f-w) (f-w)) : qf (M+60) (OB C) z-ss C*(‖GZ f‖^2-∑ k∈range M, z k^2)≤qq C f f := by
  have s : 0<ss C := by unfold ss; /-> ⊢ 0 < if C = 0 then 0.75 else 0.15 -/ split_ifs <;> norm_num
  obtain ⟨g,hg⟩ : ∃ g, g=∑ a∈range (M+60), z a•Lc (qL C) (wi C a) := ⟨_,rfl⟩
  have a f : qq C f w=inner ℝ (GZ f) g := by simp only [hw,hg,map_sum,map_smul,qqp,inner_sum,real_inner_smul_right,smul_eq_mul]
  let P k := ∑ a∈range (M+60), z a*BB C a k
  have b k : inner ℝ (GZ (ph k)) g=P k := by simp only [hg,inner_sum,real_inner_smul_right,T51,P,BB]
  have e : qf (M+60) (OB C) z=2*∑ k∈range M, z k*P k-inner ℝ (GZ w) g-(‖g‖^2-∑ k∈range M, P k^2)/ss C := by
    have d (m : ℕ → ℕ → ℝ) : qf (M+60) (fun i j => m i j/ss C) z=qf (M+60) m z/ss C := by simp only [qf,Finset.sum_div]; congr! 2; /-> a✝¹ : x✝¹ ∈ range (M + 60);  a✝ : x✝ ∈ range (M + 60)  ⊢ z x✝¹ * (m x✝¹ x✝ / ss C) * z x✝ = z x✝¹ * m x✝¹ x✝ * z x✝ / ss C -/ ring
    unfold OB; rw [qfs,qfs,d,qfs]
    --> ⊢ qf (M + 60) (fun a b => if a < M then 2 * BB C b a else 0) z - qf (M + 60) (fun a => T5 C 1 (wi C a)) z - (qf (M + 60) (fun a => T5 C 2 (wi C a)) z - qf (M + 60) (fun a b => ∑ k ∈ range M, BB C a k * BB C b k) z) / ss C = …
    refine congrArg₂ _ (congrArg₂ _ ?_ ?_) (congrArg (·/_) (congrArg₂ _ ?_ ?_))
    --> ⊢ qf (M + 60) (fun a b => if a < M then 2 * BB C b a else 0) z = 2 * ∑ k ∈ range M, z k * P k
    · rw [qf,Finset.sum_range_add _ M 60,Finset.sum_eq_zero (s:=range 60) (by simp),add_zero,Finset.mul_sum]
      --> ⊢ ∑ x ∈ range M, ∑ j ∈ range (M + 60), (z x * if x < M then 2 * BB C j x else 0) * z j = ∑ i ∈ range M, 2 * (z i * P i)
      refine Finset.sum_congr rfl fun k h => ?_
      --> k : ℕ;  h : k ∈ range M
      --> ⊢ ∑ j ∈ range (M + 60), (z k * if k < M then 2 * BB C j k else 0) * z j = 2 * (z k * P k)
      simp only [Finset.mem_range.1 h,if_true,P,Finset.mul_sum]; congr! 1; /-> a✝ : x✝ ∈ range (M + 60)  ⊢ z k * (2 * BB C x✝ k) * z x✝ = 2 * (z k * (z x✝ * BB C x✝ k)) -/ ring
    --> ⊢ qf (M + 60) (fun a => T5 C 1 (wi C a)) z = inner ℝ (GZ w) g
    · simp only [hw,hg,map_sum,map_smul,qfi,T51]
    --> ⊢ qf (M + 60) (fun a => T5 C 2 (wi C a)) z = ‖g‖ ^ 2
    · simp only [←real_inner_self_eq_norm_sq,hg,qfi,T52]
    --> ⊢ qf (M + 60) (fun a b => ∑ k ∈ range M, BB C a k * BB C b k) z = ∑ k ∈ range M, P k ^ 2
    · simp only [P,sq,Finset.sum_mul_sum]; rw [Finset.sum_comm]; refine Finset.sum_congr rfl fun _ _ => ?_
      --> x✝ : x✝¹ ∈ range (M + 60)
      --> ⊢ ∑ j ∈ range (M + 60), z x✝¹ * … x✝¹ j * z j = ∑ x ∈ range M, ∑ j ∈ range (M + 60), z x✝¹ * BB C x✝¹ x * (z j * BB C j x)
      rw [Finset.sum_comm]; simp only [Finset.mul_sum,Finset.sum_mul]; congr! 2; /-> x✝² : x✝³ ∈ range (M + 60);  a✝ : x✝ ∈ range M  ⊢ z x✝³ * (BB C x✝³ x✝ * BB C x✝¹ x✝) * z x✝¹ = z x✝³ * BB C x✝³ x✝ * (z x✝¹ * BB C x✝¹ x✝) -/ ring
  have B := bess h (ss C•GZ f+g)
  --> B : ∑ i ∈ range M, inner ℝ (GZ (ph i)) (ss C • GZ f + g) ^ 2 ≤ ‖ss C • GZ f + g‖ ^ 2
  rw [Finset.sum_congr rfl (g:=fun k => ss C^2*z k^2+2*ss C*(z k*P k)+P k^2) fun k h => by rw [inner_add_right,real_inner_smul_right,hz k h,b]; ring] at B
  --> B : ∑ k ∈ range M, (ss C ^ 2 * z k ^ 2 + 2 * ss C * (z k * P k) + P k ^ 2) ≤ ‖ss C • GZ f + g‖ ^ 2
  simp only [Finset.sum_add_distrib,←Finset.mul_sum,norm_add_sq_real,norm_smul,norm_of_nonneg s.le,real_inner_smul_left] at B
  --> B : ss C ^ 2 * ∑ i ∈ range M, z i ^ 2 + 2 * ss C * ∑ i ∈ range M, z i * P i + ∑ x ∈ range M, P x ^ 2 ≤ (ss C * ‖GZ f‖) ^ 2 + 2 * (ss C * inner ℝ (GZ f) g) + ‖g‖ ^ 2
  simp only [map_sub,LinearMap.sub_apply,qqs C w f,a] at p
  --> p : 0 ≤ ((qq C) f) f - inner ℝ (GZ f) g - (inner ℝ (GZ f) g - inner ℝ (GZ w) g)
  rw [e]; apply le_of_mul_le_mul_left _ s
  --> ⊢ ss C * (2 * ∑ k ∈ range M, z k * P k - inner ℝ (GZ w) g - (‖g‖ ^ 2 - ∑ k ∈ range M, P k ^ 2) / ss C - …) ≤ ss C * ((qq C) f) f
  linear_combination B+ss C*p-mul_div_cancel₀ (‖g‖^2-∑ k∈range M, P k^2) s.ne'
def FO := FG ∧ FN 0 M 55 ∧ FN 1 (M+55) 5 ∧ psd (M+60) (fun a b => OB 0 a b+OB 1 a b+if a=b then (if a<M then 0.9+ee-dd a else 0) else 0) ∧ (∀ i<5, Numerics.n2 (wi 0 (M+55+i))=0) ∧ ∀ i<55, Numerics.n2 (wi 1 (M+i))=0
lemma oneb (h : FO) (f : GG) : ee*(∫ x, f.1 x*f.1 x)+∑ k∈range M, (dd k-ee)*(∫ x, (ph k).1 x*f.1 x)^2≤Gk f.1 f.1/2-7*(∫ x, f.1 x*(f.1 x/‖x-nuP 0‖))-∫ x, f.1 x*(f.1 x/‖x-nuP 1‖) := by
  obtain ⟨g,A,B,P,u,v⟩ := h
  --> g : FG;  A : FN 0 M 55;  B : FN 1 (M + 55) 5
  --> P : psd (M + 60) fun a b => OB 0 a b + OB 1 a b + if a = b then if a < M then 0.9 + ee - dd a else 0 else 0
  --> u : ∀ i < 5, Numerics.n2 (wi 0 (M + 55 + i)) = 0;  v : ∀ i < 55, Numerics.n2 (wi 1 (M + i)) = 0
  let c k := ∫ x, (ph k).1 x*f.1 x
  obtain ⟨x,hx⟩ := negd A IS5 (by norm_num [ZZ,aa,kC]) (f-∑ a∈range M, c a•ph (wi 0 a))
  --> x : ℕ → ℝ
  --> hx : ∀ (g : ↥GG), g = f - ∑ a ∈ range M, c a • ph (wi 0 a) - ∑ i ∈ range 55, x i • ph (wi 0 (M + i)) → 0 ≤ ((qq 0) g) g
  obtain ⟨y,hy⟩ := negd B IS2 (by norm_num [ZZ,aa,kC]) (f-∑ a∈range M, c a•ph (wi 1 a))
  --> y : ℕ → ℝ
  --> hy : ∀ (g : ↥GG), g = f - ∑ a ∈ range M, c a • ph (wi 1 a) - ∑ i ∈ range 5, y i • ph (wi 1 (M + 55 + i)) → 0 ≤ ((qq 1) g) g
  let z a := if a<M then c a else if a<M+55 then x (a-M) else y (a-(M+55))
  have Z k (h : k∈range M) : z k=c k := if_pos (Finset.mem_range.1 h)
  have S (F : ℕ → GG) : ∑ a∈range M, c a•F a+∑ i∈range 55, x i•F (M+i)+∑ i∈range 5, y i•F (M+55+i)=∑ a∈range (M+60), z a•F a := by
    rw [Finset.sum_range_add _ (M+55) 5,Finset.sum_range_add _ M 55]
    --> ⊢ … = ∑ x ∈ range M, z x • F x + ∑ x ∈ range 55, z (M + x) • F (M + x) + ∑ x ∈ range 5, z (M + 55 + x) • F (M + 55 + x)
    refine congrArg₂ _ (congrArg₂ _ ?_ ?_) ?_ <;> refine Finset.sum_congr rfl fun k h => ?_
    --> k : ℕ;  h : k ∈ range M  ⊢ c k • F k = z k • F k
    · rw [Z k h]
    --> k : ℕ;  h : k ∈ range 55  ⊢ x k • F (M + k) = z (M + k) • F (M + k)
    · simp [z,Finset.mem_range.1 h]
    --> k : ℕ;  h : k ∈ range 5  ⊢ y k • F (M + 55 + k) = z (M + 55 + k) • F (M + 55 + k)
    · simp [z,show ¬M+55+k<M by omega]
  have N k (h : Numerics.n2 k=0) (t : ℝ) : t•ph k=0 := by simp [ph,Lc,h]
  have O C := oneC g C f z (fun k h => by rw [Z k h,GZa]) _ (S _)
  --> O : ∀ (C : ℕ), 0 ≤ ((qq C) (f - (∑ a ∈ range M, c a • ph (wi C a) + ∑ i ∈ range 55, x i • ph (wi C (M + i)) + ∑ i ∈ range 5, y i • ph (wi C (M + 55 + i))))) (f - (∑ a ∈ range M, c a • ph (wi C a) + ∑ i ∈ range 55, x i • ph (wi C (M + i)) + ∑ i ∈ range 5, y i • ph (wi C (M + 55 + i)))) → qf (M + 60) (OB C) z - ss C * (‖GZ f‖ ^ 2 - ∑ k ∈ range M, z k ^ 2) ≤ ((qq C) f) f
  have a := O 0 (hx _ (by rw [Finset.sum_eq_zero (s:=range 5) fun i h => N _ (u i (Finset.mem_range.1 h)) _,add_zero,sub_sub]))
  --> a : qf (M + 60) (OB 0) z - ss 0 * (‖GZ f‖ ^ 2 - ∑ k ∈ range M, z k ^ 2) ≤ ((qq 0) f) f
  have b := O 1 (hy _ (by rw [Finset.sum_eq_zero (s:=range 55) fun i h => N _ (v i (Finset.mem_range.1 h)) _,add_zero,sub_sub]))
  --> b : qf (M + 60) (OB 1) z - ss 1 * (‖GZ f‖ ^ 2 - ∑ k ∈ range M, z k ^ 2) ≤ ((qq 1) f) f
  have p : 0≤qf _ _ z := P z
  --> p : 0 ≤ qf (M + 60) (fun a b => OB 0 a b + OB 1 a b + if a = b then if a < M then 0.9 + ee - dd a else 0 else 0) z
  rw [qfa,qfa,qfd,Finset.sum_range_add _ M 60,Finset.sum_eq_zero (s:=range 60) (by simp),Finset.sum_congr rfl (g:=fun k => 0.9*z k^2-(dd k-ee)*c k^2) (fun k h => by rw [if_pos (Finset.mem_range.1 h),Z k h]; ring),Finset.sum_sub_distrib,←Finset.mul_sum] at p
  --> p : 0 ≤ qf (M + 60) (OB 0) z + qf (M + 60) (OB 1) z + (0.9 * ∑ i ∈ range M, z i ^ 2 - ∑ x ∈ range M, (dd x - ee) * c x ^ 2 + 0)
  rw [qqa,←real_inner_self_eq_norm_sq,GZa] at a b
  --> a : qf (M + 60) (OB 0) z - ss 0 * ((∫ (x : Space), ↑f x * ↑f x) - ∑ k ∈ range M, z k ^ 2) ≤ (aa 0 / 2 * Gk ↑f ↑f + cc 0 * ∫ (x : Space), ↑f x * ↑f x) - ZZ 0 * ∫ (x : Space), ↑f x * (↑f x / ‖x - nuP 0‖)
  --> b : qf (M + 60) (OB 1) z - ss 1 * ((∫ (x : Space), ↑f x * ↑f x) - ∑ k ∈ range M, z k ^ 2) ≤ (aa 1 / 2 * Gk ↑f ↑f + cc 1 * ∫ (x : Space), ↑f x * ↑f x) - ZZ 1 * ∫ (x : Space), ↑f x * (↑f x / ‖x - nuP 1‖)
  change _+∑ k∈range M, (dd k-ee)*c k^2≤_
  --> ⊢ (ee * ∫ (x : Space), ↑f x * ↑f x) + ∑ k ∈ range M, (dd k - ee) * c k ^ 2 ≤ …
  generalize ∑ k∈range M, (dd k-ee)*c k^2=t at *
  --> t : ℝ;  p : 0 ≤ qf (M + 60) (OB 0) z + qf (M + 60) (OB 1) z + (0.9 * ∑ i ∈ range M, z i ^ 2 - t + 0)
  --> ⊢ (ee * ∫ (x : Space), ↑f x * ↑f x) + t ≤ …
  norm_num [aa,Numerics.cc,ZZ,ss,ee] at a b ⊢; /-> a : qf (M + 60) (OB 0) z ≤ ((25 / 64 * Gk ↑f ↑f + 196 / 225 * ∫ (x : Space), ↑f x * ↑f x) - 7 * …) + 3 / 4 * ((∫ (x : Space), ↑f x * ↑f x) - ∑ k ∈ range M, z k ^ 2);  b : qf (M + 60) (OB 1) z ≤ ((7 / 64 * Gk ↑f ↑f + 16 / 63 * ∫ (x : Space), ↑f x * ↑f x) - …) + 3 / 20 * ((∫ (x : Space), ↑f x * ↑f x) - ∑ k ∈ range M, z k ^ 2)  ⊢ t ≤ (6379 / 3150 * ∫ (x : Space), ↑f x * ↑f x) + (… - …) -/ linarith

end
noncomputable section
open MeasureTheory Real
open Finset (range)
namespace W
variable {K : Type} [MetricSpace K] [MeasureSpace K] [CompactSpace K] [BorelSpace K] [IsFiniteMeasure (volume : Measure K)]
variable {E : Type} [NormedAddCommGroup E] [NormedSpace ℝ E]
lemma ci {f : K → E} (h : Continuous f) : Integrable f := h.integrable_of_hasCompactSupport (.of_compactSpace f)
@[fun_prop] lemma cint {X : Type} [MetricSpace X] {f : X → K → ℝ} (h : Continuous fun p : X×K => f p.1 p.2) : Continuous fun x => ∫ y, f x y :=
  continuousOn_univ.1 (continuousOn_integral_of_compact_support isCompact_univ h.continuousOn (by simp))
lemma ia {f g : K → ℝ} (h : Continuous f) (k : Continuous g) : ∫ x, f x+g x=(∫ x, f x)+∫ x, g x := integral_add (ci h) (ci k)
lemma ib {f g : K → ℝ} (h : Continuous f) (k : Continuous g) : ∫ x, f x-g x=(∫ x, f x)-∫ x, g x := integral_sub (ci h) (ci k)
lemma is {f : ℕ → K → ℝ} (s) (h : ∀ i, Continuous (f i)) : ∫ x, ∑ i∈s, f i x=∑ i∈s, ∫ x, f i x := integral_finset_sum _ fun i _ => ci (h i)
lemma sw {f : K → K → ℝ} (h : Continuous fun p : K×K => f p.1 p.2) : ∫ x, ∫ y, f x y=∫ y, ∫ x, f x y := integral_integral_swap (ci (K:=K×K) h)
def IsQ (q : E → ℝ) := ∃ B : E → E → ℝ, Continuous (fun p : E×E => B p.1 p.2) ∧ (∀ f g, B f g=B g f) ∧ (∀ f g h, B f (g+h)=B f g+B f h) ∧ (∀ f (c:ℝ) g, B f (c•g)=c*B f g) ∧ ∀ f, q f=B f f
lemma IsQ.add {p q : E → ℝ} (h : IsQ p) (k : IsQ q) : IsQ fun f => p f+q f := by
  obtain ⟨B,a,b,c,d,e⟩ := h; obtain ⟨C,a',b',c',d',e'⟩ := k
  --> B : E → E → ℝ;  a : Continuous fun p => B p.1 p.2;  b : ∀ (f g : E), B f g = B g f
  --> c : ∀ (f g h : E), B f (g + h) = B f g + B f h
  --> d : ∀ (f : E) (c : ℝ) (g : E), B f (c • g) = c * B f g;  e : ∀ (f : E), p f = B f f;  C : E → E → ℝ
  --> a' : Continuous fun p => C p.1 p.2;  b' : ∀ (f g : E), C f g = C g f
  --> c' : ∀ (f g h : E), C f (g + h) = C f g + C f h
  --> d' : ∀ (f : E) (c : ℝ) (g : E), C f (c • g) = c * C f g;  e' : ∀ (f : E), q f = C f f
  exact ⟨fun f g => B f g+C f g,a.add a',fun f g => congrArg₂ _ (b f g) (b' f g),by intros; simp only [c,c']; ring,by intros; simp only [d,d']; ring,by simp [e,e']⟩
lemma IsQ.mul {p : E → ℝ} (h : IsQ p) (t : ℝ) : IsQ fun f => t*p f := by
  obtain ⟨B,a,b,c,d,e⟩ := h
  --> B : E → E → ℝ;  a : Continuous fun p => B p.1 p.2;  b : ∀ (f g : E), B f g = B g f
  --> c : ∀ (f g h : E), B f (g + h) = B f g + B f h
  --> d : ∀ (f : E) (c : ℝ) (g : E), B f (c • g) = c * B f g;  e : ∀ (f : E), p f = B f f
  exact ⟨fun f g => t*B f g,continuous_const.mul a,fun f g => congrArg _ (b f g),by intros; simp only [c]; ring,by intros; simp only [d]; ring,by simp [e]⟩
lemma IsQ.sub {p q : E → ℝ} (h : IsQ p) (k : IsQ q) : IsQ fun f => p f-q f := by simpa [sub_eq_add_neg] using h.add (k.mul (-1))
lemma IsQ.sum {p : ℕ → E → ℝ} (n) (h : ∀ i, IsQ (p i)) : IsQ fun f => ∑ i∈range n, p i f := by
  induction n with
  --> ⊢ IsQ fun f => ∑ i ∈ range 0, p i f
  | zero => simpa using (h 0).mul 0
  --> k : IsQ fun f => ∑ i ∈ range n, p i f  ⊢ IsQ fun f => ∑ i ∈ range (n + 1), p i f
  | succ n k => simpa only [Finset.sum_range_succ] using k.add (h n)
lemma psdm {n} (A : ℕ → ℕ → ℝ) (s : ∀ i j, A i j=A j i) (h : ∀ z : ℕ → ℝ, 0≤∑ i∈range n, ∑ j∈range n, z i*A i j*z j) : (Matrix.of fun i j : Fin n => A i j).PosSemidef := by
  refine .of_dotProduct_mulVec_nonneg (by ext i j; exact s _ _) fun z => ?_
  --> z : Fin n → ℝ  ⊢ 0 ≤ star z ⬝ᵥ (Matrix.of fun i j => A ↑i ↑j).mulVec z
  simpa [Finset.sum_range,dotProduct,Matrix.mulVec,Finset.mul_sum,mul_assoc] using h fun i => if h : i<n then z ⟨i,h⟩ else 0
variable (φ : ℕ → C(K,ℝ)) (M : ℕ)
def Gram := ∀ z : ℕ → ℝ, ∫ x, (∑ i∈range M, z i*φ i x)^2≤∑ i∈range M, z i^2
lemma lift [CompleteSpace E] (g : Gram φ M) {q : E → ℝ} (h : IsQ q) (p : ∀ f, 0≤q f) (F : K → E) (hF : Continuous F) : ∑ k∈range M, q (∫ x, φ k x•F x)≤∫ x, q (F x) := by
  obtain ⟨B,a,b,c,d,e⟩ := h
  --> B : E → E → ℝ;  a : Continuous fun p => B p.1 p.2;  b : ∀ (f g : E), B f g = B g f
  --> c : ∀ (f g h : E), B f (g + h) = B f g + B f h
  --> d : ∀ (f : E) (c : ℝ) (g : E), B f (c • g) = c * B f g;  e : ∀ (f : E), q f = B f f
  have bc {u v : K → E} (h : Continuous u) (k : Continuous v) : Continuous fun x => B (u x) (v x) := a.comp (h.prodMk k)
  let L f : E →L[ℝ] ℝ := ⟨⟨⟨B f,c f⟩,d f⟩,a.comp (.prodMk_right f)⟩
  let v k := ∫ x, φ k x•F x
  have S f (z : ℕ → ℝ) : B f (∑ i∈range M, z i•v i)=∑ i∈range M, z i*B f (v i) := (map_sum (L f) _ _).trans (Finset.sum_congr rfl fun _ _ => d _ _ _)
  have SS (z : ℕ → ℝ) : B (∑ i∈range M, z i•v i) (∑ i∈range M, z i•v i)=∑ i∈range M, ∑ j∈range M, z i*B (v i) (v j)*z j := by
    rw [S]; congr! 1 with i; rw [b,S,Finset.mul_sum]; congr! 1; /-> i : ℕ;  a✝¹ : i ∈ range M;  a✝ : x✝ ∈ range M  ⊢ z i * (z x✝ * B (v i) (v x✝)) = z i * B (v i) (v x✝) * z x✝ -/ ring
  have su f g h : B f (g-h)=B f g-B f h := map_sub (L f) g h
  have G (A : ℕ → ℕ → ℝ) : ∫ x, ∑ i∈range M, ∑ j∈range M, φ i x*A i j*φ j x=∑ i∈range M, ∑ j∈range M, A i j*∫ x, φ i x*φ j x := by
    simp (disch := intros; fun_prop) only [is,←integral_const_mul]; congr! 4; /-> a✝¹ : x✝² ∈ range M;  a✝ : x✝¹ ∈ range M;  x✝ : K  ⊢ (φ x✝²) x✝ * A x✝² x✝¹ * (φ x✝¹) x✝ = A x✝² x✝¹ * ((φ x✝²) x✝ * (φ x✝¹) x✝) -/ ring
  simp only [e] at p ⊢
  --> p : ∀ (f : E), 0 ≤ B f f
  --> ⊢ ∑ x ∈ range M, B (∫ (x_1 : K), (φ x) x_1 • F x_1) (∫ (x_1 : K), (φ x) x_1 • F x_1) ≤ ∫ (x : K), B (F x) (F x)
  have p1 := psdm (n:=M) (fun i j => B (v i) (v j)) (fun _ _ => b _ _) fun z => SS z ▸ p _
  --> p1 : (Matrix.of fun i j => B (v ↑i) (v ↑j)).PosSemidef
  have p2 := psdm (n:=M) (fun i j => (if i=j then 1 else 0)-∫ x, φ i x*φ j x) (by intros; simp only [eq_comm,mul_comm]) fun z => by
    --> z : ℕ → ℝ
    have h1 : ∫ x, (∑ i∈range M, z i*φ i x)^2=∑ i∈range M, ∑ j∈range M, z i*(∫ x, φ i x*φ j x)*z j := by
      refine Eq.trans ?_ ((G fun i j => z i*z j).trans ?_)
      --> ⊢ … = ∫ (x : K), ∑ i ∈ range M, ∑ j ∈ range M, (φ i) x * (z i * z j) * (φ j) x
      · simp only [sq,Finset.sum_mul_sum]; congr! 4; /-> x✝² : K;  a✝¹ : x✝¹ ∈ range M;  a✝ : x✝ ∈ range M  ⊢ z x✝¹ * (φ x✝¹) x✝² * (z x✝ * (φ x✝) x✝²) = (φ x✝¹) x✝² * (z x✝¹ * z x✝) * (φ x✝) x✝² -/ ring
      --> ⊢ ∑ i ∈ range M, ∑ j ∈ range M, z i * z j * ∫ (x : K), (φ i) x * (φ j) x = …
      · congr! 2; /-> a✝¹ : x✝¹ ∈ range M;  a✝ : x✝ ∈ range M  ⊢ z x✝¹ * z x✝ * ∫ (x : K), (φ x✝¹) x * (φ x✝) x = (z x✝¹ * ∫ (x : K), (φ x✝¹) x * (φ x✝) x) * z x✝ -/ ring
    simp only [mul_sub,sub_mul,Finset.sum_sub_distrib,←h1,sub_nonneg]
    --> ⊢ ∫ (x : K), (∑ i ∈ range M, z i * (φ i) x) ^ 2 ≤ ∑ x ∈ range M, ∑ x_1 ∈ range M, (z x * if x = x_1 then 1 else 0) * z x_1
    exact (g z).trans_eq (Finset.sum_congr rfl fun i h => by simp [Finset.mem_range.1 h,sq])
  --> p2 : (Matrix.of fun i j => (if ↑i = ↑j then 1 else 0) - ∫ (x : K), (φ ↑i) x * (φ ↑j) x).PosSemidef
  have p3 : 0≤∑ i∈range M, ∑ j∈range M, B (v i) (v j)*((if i=j then 1 else 0)-∫ x, φ i x*φ j x) := by
    simpa [Finset.sum_range,dotProduct,Matrix.mulVec] using (p1.hadamard p2).dotProduct_mulVec_nonneg 1
  simp +contextual only [mul_sub,Finset.sum_sub_distrib,mul_ite,mul_one,mul_zero,Finset.sum_ite_eq,if_true] at p3
  --> p3 : 0 ≤ ∑ x ∈ range M, B (v x) (v x) - ∑ x ∈ range M, ∑ x_1 ∈ range M, B (v x) (v x_1) * ∫ (x_2 : K), (φ x) x_2 * (φ x_1) x_2
  have I i : ∫ x, φ i x*B (F x) (v i)=B (v i) (v i) := by
    refine Eq.trans ?_ ((L (v i)).integral_comp_comm (ci (f:=fun x => φ i x•F x) (by fun_prop)))
    --> ⊢ ∫ (x : K), (φ i) x * B (F x) (v i) = ∫ (x : K), (L (v i)) ((φ i) x • F x)
    congr! 2; rw [b]; /-> x✝ : K  ⊢ (φ i) x✝ * B (v i) (F x✝) = (L (v i)) ((φ i) x✝ • F x✝) -/ exact (d _ _ _).symm
  have p4 : 0≤∫ x, B (F x) (F x)-2*∑ i∈range M, φ i x*B (F x) (v i)+∑ i∈range M, ∑ j∈range M, φ i x*B (v i) (v j)*φ j x := integral_nonneg fun x => by
    --> x : K
    --> ⊢ 0 x ≤ B (F x) (F x) - 2 * ∑ i ∈ range M, (φ i) x * B (F x) (v i) + ∑ i ∈ range M, ∑ j ∈ range M, (φ i) x * B (v i) (v j) * (φ j) x
    have := p (F x-∑ i∈range M, φ i x•v i)
    --> this : 0 ≤ B (F x - ∑ i ∈ range M, (φ i) x • v i) (F x - ∑ i ∈ range M, (φ i) x • v i)
    rw [su,b (_-_),b (_-_),su,su,SS,b (∑ _∈_,_),S] at this
    --> this : 0 ≤ B (F x) (F x) - ∑ i ∈ range M, (φ i) x * B (F x) (v i) - (∑ i ∈ range M, (φ i) x * B (F x) (v i) - ∑ i ∈ range M, ∑ j ∈ range M, (φ i) x * B (v i) (v j) * (φ j) x)
    simp only [Pi.zero_apply]; /-> ⊢ 0 ≤ B (F x) (F x) - 2 * ∑ i ∈ range M, (φ i) x * B (F x) (v i) + ∑ i ∈ range M, ∑ j ∈ range M, (φ i) x * B (v i) (v j) * (φ j) x -/ linarith
  have c1 := bc hF hF
  --> c1 : Continuous fun x => B (F x) (F x)
  have c2 i : Continuous fun x => B (F x) (v i) := bc hF continuous_const
  rw [ia (by fun_prop) (by fun_prop),G,ib c1 (by fun_prop),integral_const_mul,is _ (by intros; fun_prop)] at p4
  --> p4 : 0 ≤ ((∫ (x : K), B (F x) (F x)) - 2 * ∑ i ∈ range M, ∫ (x : K), (φ i) x * B (F x) (v i)) + ∑ i ∈ range M, ∑ j ∈ range M, B (v i) (v j) * ∫ (x : K), (φ i) x * (φ j) x
  simp only [I] at p4
  --> p4 : 0 ≤ (∫ (x : K), B (F x) (F x)) - 2 * ∑ x ∈ range M, B (v x) (v x) + …
  change ∑ i∈range M, B (v i) (v i)≤_; /-> ⊢ ∑ i ∈ range M, B (v i) (v i) ≤ ∫ (x : K), B (F x) (F x) -/ linarith
def P (i : ℕ) (f : K → ℝ) := ∫ x, φ i x*f x
@[fun_prop] lemma cP {X : Type} [MetricSpace X] (i) {f : X → K → ℝ} (h : Continuous fun p : X×K => f p.1 p.2) : Continuous fun x => P φ i (f x) := by unfold P; /-> ⊢ Continuous fun x => ∫ (x_1 : K), (φ i) x_1 * f x x_1 -/ exact cint (((φ i).2.comp continuous_snd).mul h)
lemma Pa (i) {f g : K → ℝ} (h : Continuous f) (k : Continuous g) : P φ i (fun x => f x+g x)=P φ i f+P φ i g := by simp (disch := fun_prop) only [P,mul_add,ia]
lemma Pm (i) (c : ℝ) (f : K → ℝ) : P φ i (fun x => c*f x)=c*P φ i f := by simp only [P,mul_left_comm _ c,integral_const_mul]
lemma Ps (i j) {f : K → K → ℝ} (h : Continuous fun p : K×K => f p.1 p.2) : P φ i (fun x => P φ j fun y => f x y)=P φ j fun y => P φ i fun x => f x y := by
  simp only [P,←integral_const_mul]; rw [sw (by fun_prop)]; /-> ⊢ ∫ (y : K) (x : K), (φ i) x * ((φ j) y * f x y) = ∫ (x : K) (a : K), (φ j) x * ((φ i) a * f a x) -/ simp only [mul_left_comm]
lemma liftF {X : Type} [MetricSpace X] [CompactSpace X] (g : Gram φ M) (q : (X → ℝ) → ℝ) (h : IsQ fun f : C(X,ℝ) => q f) (p : ∀ f, Continuous f → 0≤q f) (F : K → X → ℝ) (hF : Continuous fun p : K×X => F p.1 p.2) : ∑ k∈range M, q (fun y => P φ k fun x => F x y)≤∫ x, q (F x) := by
  let G := ContinuousMap.curry ⟨_,hF⟩
  refine le_trans (le_of_eq ?_) (lift φ M g h (fun f => p f f.2) G G.2)
  --> ⊢ (∑ k ∈ range M, q fun y => P φ k fun x => F x y) = ∑ k ∈ range M, q ⇑(∫ (x : K), (φ k) x • G x)
  congr! 2; ext y; rw [ContinuousMap.integral_apply (ci (by fun_prop))]; /-> a✝ : x✝ ∈ range M;  y : X  ⊢ (P φ x✝ fun x => F x y) = ∫ (x : K), ((φ x✝) x • G x) y -/ rfl
lemma Qsq (l : E → ℝ) (h : Continuous l) (a : ∀ f g, l (f+g)=l f+l g) (b : ∀ (c:ℝ) f, l (c•f)=c*l f) : IsQ fun f => l f^2 := by
  refine ⟨fun f g => l f*l g,by fun_prop,?_,?_,?_,?_⟩ <;> intros <;> (try simp only [a,b]) <;> ring
lemma Qint {w : K → ℝ} (hw : Integrable w) (l : E → K → ℝ) (h : Continuous fun p : E×K => l p.1 p.2) (a : ∀ f g x, l (f+g) x=l f x+l g x) (b : ∀ (c:ℝ) f x, l (c•f) x=c*l f x) : IsQ fun f => ∫ x, w x*l f x^2 := by
  have I f g : Integrable fun x => w x*(l f x*l g x) := integrableOn_univ.1 (hw.integrableOn.mul_continuousOn (Continuous.continuousOn (by fun_prop)) isCompact_univ)
  refine ⟨fun f g => ∫ x, w x*(l f x*l g x),?_,by intros; simp only [mul_comm],?_,?_,by simp [sq]⟩
  --> ⊢ Continuous fun p => (fun f g => ∫ (x : K), w x * (l f x * l g x)) p.1 p.2
  · exact continuousOn_univ.1 (continuousOn_integral_bilinear_of_locally_integrable_of_compact_support (ContinuousLinearMap.mul ℝ ℝ) (f:=fun (p : E×E) x => l p.1 x*l p.2 x) isCompact_univ (Continuous.continuousOn (by fun_prop)) (by simp) hw.integrableOn)
  --> ⊢ ∀ (f g h : E), (fun f g => ∫ (x : K), w x * (l f x * l g x)) f (g + h) = (fun f g => ∫ (x : K), w x * (l f x * l g x)) f g + (fun f g => ∫ (x : K), w x * (l f x * l g x)) f h
  · intros; simp only [a,mul_add]; /-> f✝ g✝ h✝ : E  ⊢ ∫ (x : K), w x * (l f✝ x * l g✝ x) + w x * (l f✝ x * l h✝ x) = (∫ (x : K), w x * (l f✝ x * l g✝ x)) + ∫ (x : K), w x * (l f✝ x * l h✝ x) -/ exact integral_add (I _ _) (I _ _)
  --> ⊢ ∀ (f : E) (c : ℝ) (g : E), (fun f g => ∫ (x : K), w x * (l f x * l g x)) f (c • g) = c * (fun f g => ∫ (x : K), w x * (l f x * l g x)) f g
  · intro f c g; /-> f : E;  c : ℝ;  g : E -/ simp only [b,mul_left_comm _ c,integral_const_mul]
lemma Qi (l : E → K → ℝ) (h : Continuous fun p : E×K => l p.1 p.2) (a : ∀ f g x, l (f+g) x=l f x+l g x) (b : ∀ (c:ℝ) f x, l (c•f) x=c*l f x) : IsQ fun f => ∫ x, l f x^2 := by simpa using Qint (integrable_const 1) l h a b
lemma bes (g : Gram φ M) {f : K → ℝ} (h : Continuous f) : ∑ k∈range M, P φ k f^2≤∫ x, f x^2 := lift φ M g (Qsq id continuous_id (by simp) (by simp)) (fun _ => sq_nonneg _) f h
def N2 (f : K → K → ℝ) := ∫ x, ∫ y, f x y^2
def C2 (f : K → K → ℝ) (i j) := P φ i fun x => P φ j fun y => f x y
def T2 (f : K → K → ℝ) := N2 f-∑ i∈range M, ∑ j∈range M, C2 φ f i j^2
def W2 (w : K×K → ℝ) (f : K → K → ℝ) := ∫ p, w p*f p.1 p.2^2
def A2 (f : K → K → ℝ) (i) := ∫ y, (P φ i fun x => f x y)^2
def B2 (f : K → K → ℝ) (i) := ∫ x, (P φ i fun y => f x y)^2
def QQ (f : K → K → ℝ) := N2 f-∑ i∈range M, A2 φ f i-∑ i∈range M, B2 φ f i+∑ i∈range M, ∑ j∈range M, C2 φ f i j^2
lemma Qn : IsQ fun f : C(K,ℝ) => ∫ x, f x^2 := Qi _ (by fun_prop) (by simp) (by simp)
lemma QQp (g : Gram φ M) (f : K → K → ℝ) (h : Continuous fun p : K×K => f p.1 p.2) : 0≤QQ φ M f := by
  have := liftF φ M g (fun f => (∫ x, f x^2)-∑ k∈range M, P φ k f^2) (Qn.sub (.sum M fun i => Qsq _ (cP φ i continuous_eval) (fun f g => Pa φ i f.2 g.2) fun c f => Pm φ i c f)) (fun f h => sub_nonneg.2 (bes φ M g h)) f h
  --> this : ∑ k ∈ range M, ((∫ (x : K), (fun y => P φ k fun x => f x y) x ^ 2) - ∑ k_1 ∈ range M, (P φ k_1 fun y => P φ k fun x => f x y) ^ 2) ≤ ∫ (x : K), (∫ (x_1 : K), f x x_1 ^ 2) - ∑ k ∈ range M, P φ k (f x) ^ 2
  simp (disch := intros; fun_prop) only [ib,is,Finset.sum_sub_distrib] at this
  --> this : (∑ x ∈ range M, ∫ (x_1 : K), (P φ x fun x => f x x_1) ^ 2) - ∑ x ∈ range M, ∑ k ∈ range M, (P φ k fun y => P φ x fun x => f x y) ^ 2 ≤ (∫ (x : K) (x_1 : K), f x x_1 ^ 2) - ∑ i ∈ range M, ∫ (x : K), P φ i (f x) ^ 2
  simp only [←Ps φ _ _ h] at this; unfold QQ N2 A2 B2 C2; /-> this : … - ∑ x ∈ range M, ∑ x_1 ∈ range M, (P φ x fun x => P φ x_1 fun y => f x y) ^ 2 ≤ …  ⊢ 0 ≤ (((∫ (x : K) (y : K), f x y ^ 2) - ∑ i ∈ range M, ∫ (y : K), (P φ i fun x => f x y) ^ 2) - ∑ i ∈ range M, ∫ (x : K), (P φ i fun y => f x y) ^ 2) + ∑ i ∈ range M, ∑ j ∈ range M, (P φ i fun x => P φ j fun y => f x y) ^ 2 -/ linarith
abbrev Q2 (q : (K → K → ℝ) → ℝ) := IsQ fun f : C(K×K,ℝ) => q fun x y => f (x,y)
lemma N2e {f : K → K → ℝ} (h : Continuous fun p : K×K => f p.1 p.2) : N2 f=∫ p : K×K, f p.1 p.2^2 := (integral_prod _ (ci (K:=K×K) (h.pow 2))).symm
lemma QN : Q2 (K:=K) N2 := by
  unfold Q2; convert Qn (K:=K×K) using 2 with f; /-> f : C(K × K, ℝ)  ⊢ (N2 fun x y => f (x, y)) = ∫ (x : K × K), f x ^ 2 -/ exact N2e f.2
lemma QC (i j) : Q2 fun f => C2 φ f i j^2 := Qsq _ (by unfold C2; fun_prop) (by intros; simp (disch := fun_prop) [C2,Pa]) (by intros; /-> c✝ : ℝ;  f✝ : C(K × K, ℝ)  ⊢ C2 φ (fun x y => (c✝ • f✝) (x, y)) i j = c✝ * C2 φ (fun x y => f✝ (x, y)) i j -/ simp [C2,Pm])
lemma QA (i) : Q2 fun f => A2 φ f i := Qi _ (by fun_prop) (by intros; simp (disch := fun_prop) [Pa]) (by intros; /-> c✝ : ℝ;  f✝ : C(K × K, ℝ);  x✝ : K  ⊢ (P φ i fun x => (fun x y => (c✝ • f✝) (x, y)) x x✝) = c✝ * P φ i fun x => (fun x y => f✝ (x, y)) x x✝ -/ simp [Pm])
lemma QB (i) : Q2 fun f => B2 φ f i := Qi _ (by fun_prop) (by intros; simp (disch := fun_prop) [Pa]) (by intros; /-> c✝ : ℝ;  f✝ : C(K × K, ℝ);  x✝ : K  ⊢ (P φ i fun y => (fun x y => (c✝ • f✝) (x, y)) x✝ y) = c✝ * P φ i fun y => (fun x y => f✝ (x, y)) x✝ y -/ simp [Pm])
def Ct (F : K → K → K → ℝ) := Continuous fun p : K×K×K => F p.1 p.2.1 p.2.2
variable (F : K → K → K → ℝ)
def rot := fun x y z => F z x y
lemma r3 : rot (rot (rot F))=F := rfl
def sl (k) := fun y z => P φ k fun x => F x y z
def cc (i j k) := C2 φ (sl φ F i) j k
def mm (i j) := ∫ x, C2 φ (F x) i j^2
def N3 := ∫ x, N2 (F x)
variable {F}
lemma Ct.r (h : Ct F) : Ct (rot F) := by unfold Ct rot at *; /-> h : Continuous fun p => F p.1 p.2.1 p.2.2  ⊢ Continuous fun p => F p.2.2 p.1 p.2.1 -/ fun_prop
lemma Ct.s (h : Ct F) (k) : Continuous fun p : K×K => sl φ F k p.1 p.2 := by unfold Ct sl at *; /-> h : Continuous fun p => F p.1 p.2.1 p.2.2  ⊢ Continuous fun p => P φ k fun x => F x p.1 p.2 -/ fun_prop
lemma Ct.q (h : Ct F) (q) (k : Q2 q) : Continuous fun x => q (F x) := by
  obtain ⟨B,a,-,-,-,e⟩ := k
  --> B : C(K × K, ℝ) → C(K × K, ℝ) → ℝ;  a : Continuous fun p => B p.1 p.2
  --> e : ∀ (f : C(K × K, ℝ)), (fun f => q fun x y => f (x, y)) f = B f f
  let G := ContinuousMap.curry ⟨_,h⟩
  exact (a.comp (G.2.prodMk G.2)).congr fun x => (e (G x)).symm
lemma lift2 (g : Gram φ M) (h : Ct F) (q) (k : Q2 q) (p : ∀ f : K → K → ℝ, (Continuous fun p : K×K => f p.1 p.2) → 0≤q f) : ∑ k∈range M, q (sl φ F k)≤∫ x, q (F x) :=
  liftF (X:=K×K) φ M g (fun f => q fun x y => f (x,y)) k (fun f h => p _ h) (fun x p => F x p.1 p.2) h
lemma cce (h : Ct F) (i j k) : cc φ F i j k=P φ i fun x => C2 φ (F x) j k := by
  unfold cc C2 sl Ct at *; rw [Ps φ i j (by fun_prop)]; congr! 2; /-> h : Continuous fun p => F p.1 p.2.1 p.2.2;  x✝ : K  ⊢ (P φ k fun y => P φ i fun x => F x x✝ y) = P φ i fun x => P φ k fun y => F x x✝ y -/ exact Ps φ k i (by fun_prop)
lemma ccr (h : Ct F) (i j k) : cc φ (rot F) j k i=cc φ F i j k := by rw [cce φ h.r]; /-> ⊢ (P φ j fun x => C2 φ (rot F x) k i) = cc φ F i j k -/ rfl
lemma N3r (h : Ct F) : N3 (rot F)=N3 F := by
  unfold N3 N2 rot Ct at *; symm; rw [sw (by fun_prop)]; congr! 2; /-> h : Continuous fun p => F p.1 p.2.1 p.2.2;  x✝ : K  ⊢ ∫ (x : K) (y : K), F x x✝ y ^ 2 = ∫ (x : K) (y : K), F y x✝ x ^ 2 -/ exact sw (by fun_prop)
lemma s3r (f : ℕ → ℕ → ℕ → ℝ) : ∑ i∈range M, ∑ j∈range M, ∑ k∈range M, f j k i=∑ i∈range M, ∑ j∈range M, ∑ k∈range M, f i j k := by
  rw [Finset.sum_comm]; /-> ⊢ ∑ y ∈ range M, ∑ x ∈ range M, ∑ k ∈ range M, f y k x = ∑ i ∈ range M, ∑ j ∈ range M, ∑ k ∈ range M, f i j k -/ exact Finset.sum_congr rfl fun _ _ => Finset.sum_comm
def cy (f : (K → K → K → ℝ) → ℝ) (F) := f F+f (rot F)+f (rot (rot F))
lemma three (g : Gram φ M) (h : Ct F) {w : K×K → ℝ} (hw : Integrable w) (a σ : ℕ → ℝ) (l s : ℝ) (β : ℕ → ℕ → ℝ) (ha : ∀ i∈range M, 0≤a i) (hl : 0≤l)
  (hb : ∀ G∈[F,rot F,rot (rot F)], ∀ i j, β i j=a i+a j+(s-l) ∨ ∀ x, C2 φ (G x) i j=0)
  (p : ∀ f : K → K → ℝ, (Continuous fun p : K×K => f p.1 p.2) → 0≤W2 w f+s*T2 φ M f+∑ i∈range M, ∑ j∈range M, β i j*C2 φ f i j^2) :
  cy (fun F => ∑ k∈range M, (W2 w (sl φ F k)+σ k*T2 φ M (sl φ F k))) F+∑ i∈range M, ∑ j∈range M, ∑ k∈range M, (a i+a j+a k+σ i+σ j+σ k-2*l)*cc φ F i j k^2
  ≤cy (fun F => (∫ x, W2 w (F x))+∑ k∈range M, (a k+σ k-l-s)*N2 (sl φ F k)) F+(3*s+l)*N3 F := by
  have QW : Q2 (W2 w) := Qint hw (fun (f : C(K×K,ℝ)) x => f x) (by fun_prop) (by simp) (by simp)
  have e1 (F : K → K → K → ℝ) i j k : C2 φ (sl φ F i) j k=cc φ F i j k := rfl
  have c1 {F} (h : Ct F) (a : ℕ → ℝ) : ∑ i∈range M, ∑ j∈range M, ∑ k∈range M, a j*cc φ F i j k^2=∑ i∈range M, ∑ j∈range M, ∑ k∈range M, a i*cc φ (rot F) i j k^2 := by
    simpa only [ccr φ h] using s3r M fun i j k => a i*cc φ (rot F) i j k^2
  have c2 {F} (h : Ct F) (a : ℕ → ℝ) : ∑ i∈range M, ∑ j∈range M, ∑ k∈range M, a k*cc φ F i j k^2=∑ i∈range M, ∑ j∈range M, ∑ k∈range M, a i*cc φ (rot (rot F)) i j k^2 := by
    rw [←c1 h.r]; /-> ⊢ … = ∑ i ∈ range M, ∑ j ∈ range M, ∑ k ∈ range M, a j * cc φ (rot F) i j k ^ 2 -/ simpa only [ccr φ h] using s3r M fun i j k => a j*cc φ (rot F) i j k^2
  have L G (h : Ct G) (m : G∈[F,rot F,rot (rot F)]) : ∑ k∈range M, (W2 w (sl φ G k)+s*T2 φ M (sl φ G k)+∑ i∈range M, ∑ j∈range M, (a i+a j+(s-l))*cc φ G k i j^2)≤(∫ x, W2 w (G x))+s*(N3 G-∑ i∈range M, ∑ j∈range M, mm φ G i j)+∑ i∈range M, ∑ j∈range M, (a i+a j+(s-l))*mm φ G i j := by
    have := lift2 φ M g h (fun f => W2 w f+s*T2 φ M f+∑ i∈range M, ∑ j∈range M, β i j*C2 φ f i j^2) ((QW.add ((QN.sub (.sum M fun i => .sum M fun j => QC φ i j)).mul s)).add (.sum M fun i => .sum M fun j => (QC φ i j).mul _)) p
    --> this : ∑ k ∈ range M, (W2 w (sl φ G k) + s * T2 φ M (sl φ G k) + ∑ i ∈ range M, ∑ j ∈ range M, β i j * C2 φ (sl φ G k) i j ^ 2) ≤ ∫ (x : K), W2 w (G x) + s * T2 φ M (G x) + ∑ i ∈ range M, ∑ j ∈ range M, β i j * C2 φ (G x) i j ^ 2
    have b1 x i j : β i j*C2 φ (G x) i j^2=(a i+a j+(s-l))*C2 φ (G x) i j^2 := by rcases hb G m i j with e|e <;> simp [e]
    have b2 k i j : β i j*cc φ G k i j^2=(a i+a j+(s-l))*cc φ G k i j^2 := by rcases hb G m i j with e|e <;> simp [e,cce φ h,P]
    simp only [b1,e1,b2] at this
    --> this : ∑ x ∈ range M, (W2 w (sl φ G x) + s * T2 φ M (sl φ G x) + ∑ x_1 ∈ range M, ∑ x_2 ∈ range M, (a x_1 + a x_2 + (s - l)) * cc φ G x x_1 x_2 ^ 2) ≤ ∫ (x : K), W2 w (G x) + s * T2 φ M (G x) + ∑ x_1 ∈ range M, ∑ x_2 ∈ range M, (a x_1 + a x_2 + (s - l)) * C2 φ (G x) x_1 x_2 ^ 2
    refine this.trans_eq ?_
    --> ⊢ ∫ (x : K), W2 w (G x) + s * T2 φ M (G x) + ∑ x_1 ∈ range M, ∑ x_2 ∈ range M, (a x_1 + a x_2 + (s - l)) * C2 φ (G x) x_1 x_2 ^ 2 = …
    have u := h.q _ QW; have v := h.q _ QN
    --> u : Continuous fun x => W2 w (G x);  v : Continuous fun x => N2 (G x)
    have t i j : Continuous fun x => C2 φ (G x) i j := by unfold C2; unfold Ct at h; /-> h : Continuous fun p => G p.1 p.2.1 p.2.2  ⊢ Continuous fun x => P φ i fun x_1 => P φ j fun y => G x x_1 y -/ fun_prop
    simp (disch := intros; fun_prop) only [T2,ia,ib,is,integral_const_mul,N3,mm]
  have R G (h : Ct G) : 0≤∑ k∈range M, a k*(N2 (sl φ G k)-∑ i∈range M, mm φ (rot (rot G)) k i-∑ i∈range M, mm φ (rot G) i k+∑ i∈range M, ∑ j∈range M, cc φ G k i j^2) := Finset.sum_nonneg fun k m => mul_nonneg (ha k m) (by
    --> G : K → K → K → ℝ;  h : Ct G;  k : ℕ;  m : k ∈ range M
    --> ⊢ 0 ≤ N2 (sl φ G k) - ∑ i ∈ range M, mm φ (rot (rot G)) k i - ∑ i ∈ range M, mm φ (rot G) i k + ∑ i ∈ range M, ∑ j ∈ range M, cc φ G k i j ^ 2
    have := QQp φ M g _ (h.s φ k)
    --> this : 0 ≤ QQ φ M (sl φ G k)
    have e i : A2 φ (sl φ G k) i=mm φ (rot (rot G)) k i := by
      unfold A2 sl mm C2 rot; unfold Ct at h; congr! 3; /-> h : Continuous fun p => G p.1 p.2.1 p.2.2;  x✝ : K  ⊢ (P φ i fun x => P φ k fun x_1 => G x_1 x x✝) = P φ k fun x => P φ i fun y => G x y x✝ -/ exact Ps φ i k (by fun_prop)
    simp only [QQ,e] at this; /-> this : 0 ≤ N2 (sl φ G k) - ∑ x ∈ range M, mm φ (rot (rot G)) k x - ∑ i ∈ range M, B2 φ (sl φ G k) i + ∑ i ∈ range M, ∑ j ∈ range M, C2 φ (sl φ G k) i j ^ 2 -/ exact this)
  have S : ∑ k∈range M, (N2 (sl φ F k)-∑ i∈range M, mm φ (rot (rot F)) k i-∑ i∈range M, mm φ (rot F) i k+∑ i∈range M, ∑ j∈range M, cc φ F k i j^2)≤N3 F-∑ i∈range M, N2 (sl φ (rot F) i)-∑ i∈range M, N2 (sl φ (rot (rot F)) i)+∑ i∈range M, ∑ j∈range M, mm φ F i j := by
    have := lift2 φ M g h (QQ φ M) (((QN.sub (.sum M (QA φ))).sub (.sum M (QB φ))).add (.sum M fun i => .sum M (QC φ i))) (QQp φ M g)
    --> this : ∑ k ∈ range M, QQ φ M (sl φ F k) ≤ ∫ (x : K), QQ φ M (F x)
    unfold Ct at h
    --> h : Continuous fun p => F p.1 p.2.1 p.2.2
    have e k i : A2 φ (sl φ F k) i=mm φ (rot (rot F)) k i := by
      unfold A2 sl mm C2 rot; congr! 3; /-> x✝ : K  ⊢ (P φ i fun x => P φ k fun x_1 => F x_1 x x✝) = P φ k fun x => P φ i fun y => F x y x✝ -/ exact Ps φ i k (by fun_prop)
    have e2 i : N2 (sl φ (rot F) i)=∫ x, A2 φ (F x) i := sw (f:=fun x y => sl φ (rot F) i x y^2) ((Ct.s φ (Ct.r h) i).pow 2)
    simp only [QQ,e] at this; refine le_trans this (le_of_eq ?_)
    --> this : ∑ k ∈ range M, (N2 (sl φ F k) - ∑ x ∈ range M, mm φ (rot (rot F)) k x - ∑ i ∈ range M, B2 φ (sl φ F k) i + ∑ i ∈ range M, ∑ j ∈ range M, C2 φ (sl φ F k) i j ^ 2) ≤ ∫ (x : K), N2 (F x) - ∑ i ∈ range M, A2 φ (F x) i - ∑ i ∈ range M, B2 φ (F x) i + ∑ i ∈ range M, ∑ j ∈ range M, C2 φ (F x) i j ^ 2
    --> ⊢ ∫ (x : K), N2 (F x) - ∑ i ∈ range M, A2 φ (F x) i - ∑ i ∈ range M, B2 φ (F x) i + ∑ i ∈ range M, ∑ j ∈ range M, C2 φ (F x) i j ^ 2 = …
    simp only [e2]
    --> ⊢ … = (N3 F - ∑ x ∈ range M, ∫ (x_1 : K), A2 φ (F x_1) x) - … + …
    simp (disch := intros; fun_prop) only [N2,A2,B2,C2,ia,ib,is]; rfl
  have m1 G : ∑ i∈range M, ∑ j∈range M, a i*mm φ G j i=∑ i∈range M, ∑ j∈range M, a j*mm φ G i j := Finset.sum_comm
  have m2 : ∑ i∈range M, ∑ j∈range M, mm φ (rot F) j i=∑ i∈range M, ∑ j∈range M, mm φ (rot F) i j := Finset.sum_comm
  have L0 := L _ h (by simp); have L1 := L _ h.r (by simp); have L2 := L _ h.r.r (by simp)
  --> L0 : ∑ k ∈ range M, (W2 w (sl φ F k) + s * T2 φ M (sl φ F k) + ∑ i ∈ range M, ∑ j ∈ range M, (a i + a j + (s - l)) * cc φ F k i j ^ 2) ≤ (∫ (x : K), W2 w (F x)) + s * (N3 F - ∑ i ∈ range M, ∑ j ∈ range M, mm φ F i j) + ∑ i ∈ range M, ∑ j ∈ range M, (a i + a j + (s - l)) * mm φ F i j
  --> L1 : ∑ k ∈ range M, (W2 w (sl φ (rot F) k) + s * T2 φ M (sl φ (rot F) k) + ∑ i ∈ range M, ∑ j ∈ range M, (a i + a j + (s - l)) * cc φ (rot F) k i j ^ 2) ≤ (∫ (x : K), W2 w (rot F x)) + s * (N3 (rot F) - ∑ i ∈ range M, ∑ j ∈ range M, mm φ (rot F) i j) + ∑ i ∈ range M, ∑ j ∈ range M, (a i + a j + (s - l)) * mm φ (rot F) i j
  --> L2 : ∑ k ∈ range M, (W2 w (sl φ (rot (rot F)) k) + s * T2 φ M (sl φ (rot (rot F)) k) + ∑ i ∈ range M, ∑ j ∈ range M, (a i + a j + (s - l)) * cc φ (rot (rot F)) k i j ^ 2) ≤ (∫ (x : K), W2 w (rot (rot F) x)) + s * (N3 (rot (rot F)) - ∑ i ∈ range M, ∑ j ∈ range M, mm φ (rot (rot F)) i j) + ∑ i ∈ range M, ∑ j ∈ range M, (a i + a j + (s - l)) * mm φ (rot (rot F)) i j
  have R0 := R _ h; have R1 := R _ h.r; have R2 := R _ h.r.r
  --> R0 : 0 ≤ ∑ k ∈ range M, a k * (N2 (sl φ F k) - ∑ i ∈ range M, mm φ (rot (rot F)) k i - ∑ i ∈ range M, mm φ (rot F) i k + ∑ i ∈ range M, ∑ j ∈ range M, cc φ F k i j ^ 2)
  --> R1 : 0 ≤ ∑ k ∈ range M, a k * (N2 (sl φ (rot F) k) - ∑ i ∈ range M, mm φ (rot (rot (rot F))) k i - ∑ i ∈ range M, mm φ (rot (rot F)) i k + ∑ i ∈ range M, ∑ j ∈ range M, cc φ (rot F) k i j ^ 2)
  --> R2 : 0 ≤ ∑ k ∈ range M, a k * (N2 (sl φ (rot (rot F)) k) - ∑ i ∈ range M, mm φ (rot (rot (rot (rot F)))) k i - ∑ i ∈ range M, mm φ (rot (rot (rot F))) i k + ∑ i ∈ range M, ∑ j ∈ range M, cc φ (rot (rot F)) k i j ^ 2)
  have x0 := m1 F; have x1 := m1 (rot F); have x2 := m1 (rot (rot F))
  --> x0 : ∑ i ∈ range M, ∑ j ∈ range M, a i * mm φ F j i = ∑ i ∈ range M, ∑ j ∈ range M, a j * mm φ F i j
  --> x1 : ∑ i ∈ range M, ∑ j ∈ range M, a i * mm φ (rot F) j i = ∑ i ∈ range M, ∑ j ∈ range M, a j * mm φ (rot F) i j
  --> x2 : ∑ i ∈ range M, ∑ j ∈ range M, a i * mm φ (rot (rot F)) j i = ∑ i ∈ range M, ∑ j ∈ range M, a j * mm φ (rot (rot F)) i j
  have y0 := c1 h a; have y1 := c1 h.r a; have y2 := c1 h.r.r a
  --> y0 : ∑ i ∈ range M, ∑ j ∈ range M, ∑ k ∈ range M, a j * cc φ F i j k ^ 2 = ∑ i ∈ range M, ∑ j ∈ range M, ∑ k ∈ range M, a i * cc φ (rot F) i j k ^ 2
  --> y1 : ∑ i ∈ range M, ∑ j ∈ range M, ∑ k ∈ range M, a j * cc φ (rot F) i j k ^ 2 = ∑ i ∈ range M, ∑ j ∈ range M, ∑ k ∈ range M, a i * cc φ (rot (rot F)) i j k ^ 2
  --> y2 : ∑ i ∈ range M, ∑ j ∈ range M, ∑ k ∈ range M, a j * cc φ (rot (rot F)) i j k ^ 2 = ∑ i ∈ range M, ∑ j ∈ range M, ∑ k ∈ range M, a i * cc φ (rot (rot (rot F))) i j k ^ 2
  have z0 := c2 h a; have z1 := c2 h.r a; have z2 := c2 h.r.r a
  --> z0 : ∑ i ∈ range M, ∑ j ∈ range M, ∑ k ∈ range M, a k * cc φ F i j k ^ 2 = ∑ i ∈ range M, ∑ j ∈ range M, ∑ k ∈ range M, a i * cc φ (rot (rot F)) i j k ^ 2
  --> z1 : ∑ i ∈ range M, ∑ j ∈ range M, ∑ k ∈ range M, a k * cc φ (rot F) i j k ^ 2 = ∑ i ∈ range M, ∑ j ∈ range M, ∑ k ∈ range M, a i * cc φ (rot (rot (rot F))) i j k ^ 2
  --> z2 : ∑ i ∈ range M, ∑ j ∈ range M, ∑ k ∈ range M, a k * cc φ (rot (rot F)) i j k ^ 2 = ∑ i ∈ range M, ∑ j ∈ range M, ∑ k ∈ range M, a i * cc φ (rot (rot (rot (rot F)))) i j k ^ 2
  have u0 := c1 h σ; have u1 := c2 h σ; have v0 := c1 h fun _ => 1; have v1 := c2 h fun _ => 1
  --> u0 : ∑ i ∈ range M, ∑ j ∈ range M, ∑ k ∈ range M, σ j * cc φ F i j k ^ 2 = ∑ i ∈ range M, ∑ j ∈ range M, ∑ k ∈ range M, σ i * cc φ (rot F) i j k ^ 2
  --> u1 : ∑ i ∈ range M, ∑ j ∈ range M, ∑ k ∈ range M, σ k * cc φ F i j k ^ 2 = ∑ i ∈ range M, ∑ j ∈ range M, ∑ k ∈ range M, σ i * cc φ (rot (rot F)) i j k ^ 2
  --> v0 : ∑ i ∈ range M, ∑ j ∈ range M, ∑ k ∈ range M, 1 * cc φ F i j k ^ 2 = ∑ i ∈ range M, ∑ j ∈ range M, ∑ k ∈ range M, 1 * cc φ (rot F) i j k ^ 2
  --> v1 : ∑ i ∈ range M, ∑ j ∈ range M, ∑ k ∈ range M, 1 * cc φ F i j k ^ 2 = ∑ i ∈ range M, ∑ j ∈ range M, ∑ k ∈ range M, 1 * cc φ (rot (rot F)) i j k ^ 2
  simp only [cy,T2,e1,r3,N3r h,N3r h.r,one_mul,add_mul,sub_mul,mul_add,mul_sub,Finset.sum_add_distrib,Finset.sum_sub_distrib,←Finset.mul_sum] at L0 L1 L2 R0 R1 R2 S x0 x1 x2 y0 y1 y2 z0 z1 z2 u0 u1 v0 v1 ⊢
  --> R0 : 0 ≤ ∑ x ∈ range M, a x * N2 (sl φ F x) - ∑ x ∈ range M, a x * ∑ i ∈ range M, mm φ (rot (rot F)) x i - ∑ x ∈ range M, a x * ∑ i ∈ range M, mm φ (rot F) i x + ∑ x ∈ range M, a x * ∑ i ∈ range M, ∑ j ∈ range M, cc φ F x i j ^ 2
  --> R1 : 0 ≤ ∑ x ∈ range M, a x * N2 (sl φ (rot F) x) - ∑ x ∈ range M, a x * ∑ i ∈ range M, mm φ F x i - ∑ x ∈ range M, a x * ∑ i ∈ range M, mm φ (rot (rot F)) i x + ∑ x ∈ range M, a x * ∑ i ∈ range M, ∑ j ∈ range M, cc φ (rot F) x i j ^ 2
  --> R2 : 0 ≤ ∑ x ∈ range M, a x * N2 (sl φ (rot (rot F)) x) - ∑ x ∈ range M, a x * ∑ i ∈ range M, mm φ (rot F) x i - ∑ x ∈ range M, a x * ∑ i ∈ range M, mm φ F i x + ∑ x ∈ range M, a x * ∑ i ∈ range M, ∑ j ∈ range M, cc φ (rot (rot F)) x i j ^ 2
  --> S : ∑ x ∈ range M, N2 (sl φ F x) - ∑ x ∈ range M, ∑ i ∈ range M, mm φ (rot (rot F)) x i - ∑ x ∈ range M, ∑ i ∈ range M, mm φ (rot F) i x + ∑ x ∈ range M, ∑ i ∈ range M, ∑ j ∈ range M, cc φ F x i j ^ 2 ≤ …
  --> x0 : ∑ x ∈ range M, a x * ∑ i ∈ range M, mm φ F i x = ∑ i ∈ range M, ∑ j ∈ range M, a j * mm φ F i j
  --> x1 : ∑ x ∈ range M, a x * ∑ i ∈ range M, mm φ (rot F) i x = ∑ i ∈ range M, ∑ j ∈ range M, a j * mm φ (rot F) i j
  --> x2 : ∑ x ∈ range M, a x * ∑ i ∈ range M, mm φ (rot (rot F)) i x = …
  --> y0 : ∑ x ∈ range M, ∑ x_1 ∈ range M, a x_1 * ∑ i ∈ range M, cc φ F x x_1 i ^ 2 = ∑ x ∈ range M, a x * ∑ i ∈ range M, ∑ i_1 ∈ range M, cc φ (rot F) x i i_1 ^ 2
  --> y1 : ∑ x ∈ range M, ∑ x_1 ∈ range M, a x_1 * ∑ i ∈ range M, cc φ (rot F) x x_1 i ^ 2 = ∑ x ∈ range M, a x * ∑ i ∈ range M, ∑ i_1 ∈ range M, cc φ (rot (rot F)) x i i_1 ^ 2
  --> y2 : ∑ x ∈ range M, ∑ x_1 ∈ range M, a x_1 * ∑ i ∈ range M, cc φ (rot (rot F)) x x_1 i ^ 2 = ∑ x ∈ range M, a x * ∑ i ∈ range M, ∑ i_1 ∈ range M, cc φ F x i i_1 ^ 2
  --> z0 : … = ∑ x ∈ range M, a x * ∑ i ∈ range M, ∑ i_1 ∈ range M, cc φ (rot (rot F)) x i i_1 ^ 2
  --> z1 : … = ∑ x ∈ range M, a x * ∑ i ∈ range M, ∑ i_1 ∈ range M, cc φ F x i i_1 ^ 2
  --> z2 : … = ∑ x ∈ range M, a x * ∑ i ∈ range M, ∑ i_1 ∈ range M, cc φ (rot F) x i i_1 ^ 2
  --> u0 : ∑ x ∈ range M, ∑ x_1 ∈ range M, σ x_1 * ∑ i ∈ range M, cc φ F x x_1 i ^ 2 = ∑ x ∈ range M, σ x * ∑ i ∈ range M, ∑ i_1 ∈ range M, cc φ (rot F) x i i_1 ^ 2
  --> u1 : … = ∑ x ∈ range M, σ x * ∑ i ∈ range M, ∑ i_1 ∈ range M, cc φ (rot (rot F)) x i i_1 ^ 2
  --> v0 : ∑ x ∈ range M, ∑ x_1 ∈ range M, ∑ x_2 ∈ range M, cc φ F x x_1 x_2 ^ 2 = ∑ x ∈ range M, ∑ x_1 ∈ range M, ∑ x_2 ∈ range M, cc φ (rot F) x x_1 x_2 ^ 2
  --> v1 : ∑ x ∈ range M, ∑ x_1 ∈ range M, ∑ x_2 ∈ range M, cc φ F x x_1 x_2 ^ 2 = ∑ x ∈ range M, ∑ x_1 ∈ range M, ∑ x_2 ∈ range M, cc φ (rot (rot F)) x x_1 x_2 ^ 2
  --> ⊢ (long)
  rw [m2] at S
  --> S : … - ∑ i ∈ range M, ∑ j ∈ range M, mm φ (rot F) i j + … ≤ …  ⊢ (long)
  linarith [mul_le_mul_of_nonneg_left S hl,congrArg (l*·) v0,congrArg (l*·) v1]
end W

end
noncomputable section
open Finset (range)
namespace W
open Numerics
abbrev S3 (f : ℕ → ℕ → ℕ → ℝ) := ∑ i∈range M, ∑ j∈range M, ∑ k∈range M, f i j k
lemma S3s (A : Finset ℕ) (f : ℕ → ℕ → ℕ → ℕ → ℝ) : S3 (fun i j k => ∑ a∈A, f a i j k)=∑ a∈A, S3 (f a) := by
  induction A using Finset.induction with
  --> ⊢ (S3 fun i j k => ∑ a ∈ ∅, f a i j k) = ∑ a ∈ ∅, S3 (f a)
  | empty => simp [S3]
  --> a : ℕ;  h : a ∉ A;  k : (S3 fun i j k => ∑ a ∈ A, f a i j k) = ∑ a ∈ A, S3 (f a)
  --> ⊢ (S3 fun i j k => ∑ a ∈ insert a A, f a i j k) = ∑ a ∈ insert a A, S3 (f a)
  | insert a A h k => simp only [Finset.sum_insert h,←k]; /-> ⊢ (S3 fun i j k => f a i j k + ∑ a ∈ A, f a i j k) = S3 (f a) + S3 fun i j k => ∑ a ∈ A, f a i j k -/ simp only [S3,Finset.sum_add_distrib]
def bl (s) (m : ℕ → ℕ → ℝ) (t u : ℕ → ℝ) := ∑ a∈range (ni s), ∑ b∈range (ni s), t a*u b*m a b
def bb (s) (t : ℕ → ℝ) (i j k) := ∑ a∈range (ni s), t a*Numerics.ev s a i j k
def TwoB (V σ : ℝ) (c : ℕ → ℕ → ℝ) := ∀ n (u : ℕ → ℕ) (t : ℕ → ℝ), (∀ a<n, u a<NU) → 2*∑ a∈range n, t a*∑ i∈range M, ∑ j∈range M, ga (u a) i j*c i j-∑ a∈range n, ∑ b∈range n, t a*t b*(Numerics.GG 1 (u a) (u b)+GT (u a) (u b)/σ)≤V
def FI (s) := ∀ a<ni s, iu s a<NU ∧ ik s a<M
lemma wwr (s i j k) : ww s j k i=ww s i j k := by simp only [ww,add_rotate (dd i)]
lemma bex (s) (t u : ℕ → ℝ) (w : ℕ → ℕ → ℕ → ℝ) (f g : ℕ → ℕ → ℕ → ℕ → ℝ) : S3 (fun i j k => w i j k*((∑ a∈range (ni s), t a*f a i j k)*∑ a∈range (ni s), u a*g a i j k))=bl s (fun a b => S3 fun i j k => w i j k*f a i j k*g b i j k) t u := by
  simp only [Finset.sum_mul_sum]; simp only [Finset.mul_sum,S3s,bl]; simp only [S3]; congr! 5; /-> a✝⁴ : x✝⁴ ∈ range (ni s);  a✝³ : x✝³ ∈ range (ni s);  a✝² : x✝² ∈ range M;  a✝¹ : x✝¹ ∈ range M;  a✝ : x✝ ∈ range M  ⊢ w x✝² x✝¹ x✝ * (t x✝⁴ * f x✝⁴ x✝² x✝¹ x✝ * (u x✝³ * g x✝³ x✝² x✝¹ x✝)) = t x✝⁴ * u x✝³ * (w x✝² x✝¹ x✝ * f x✝⁴ x✝² x✝¹ x✝ * g x✝³ x✝² x✝¹ x✝) -/ ring
lemma exch {s} (h : FI s) (t u) : 2*S3 (fun i j k => ww s i j k*(bb s t i j k*bb s u j k i))=bl s (Xc · · s) t u := by
  unfold bb; rw [bex]; unfold bl; rw [Finset.mul_sum]; congr! 1 with a ha; rw [Finset.mul_sum]; congr! 1 with b hb
  --> a : ℕ;  ha : a ∈ range (ni s);  b : ℕ;  hb : b ∈ range (ni s)
  --> ⊢ 2 * (t a * u b * (fun a b => S3 fun i j k => ww s i j k * Numerics.ev s a i j k * Numerics.ev s b j k i) a b) = t a * u b * (fun x1 x2 => Xc x1 x2 s) a b
  simp [S3,Numerics.ev,Xc,(h a (Finset.mem_range.1 ha)).2,(h b (Finset.mem_range.1 hb)).2]; /-> ⊢ 2 * (t a * u b * ∑ x ∈ range M, ww s (ik s a) (ik s b) x * ga (iu s a) (ik s b) x * ga (iu s b) x (ik s a)) = t a * u b * (2 * ∑ x ∈ range M, ww s (ik s a) (ik s b) x * ga (iu s a) (ik s b) x * ga (iu s b) x (ik s a)) -/ ring
lemma dirc {s} (h : FI s) (t) {V : ℕ → ℝ} {c : ℕ → ℕ → ℕ → ℝ} (H : ∀ k<M, TwoB (V k) (sig s k) (c k)) : 2*S3 (fun i j k => bb s t i j k*c i j k)+S3 (fun i j k => ww s i j k*(bb s t i j k*bb s t i j k))-bl s (Dr · · s) t t≤∑ k∈range M, V k := by
  have := Finset.sum_le_sum fun k m => H k (Finset.mem_range.1 m) (ni s) (iu s) (fun a => if ik s a=k then t a else 0) fun a m => (h a m).1
  --> this : ∑ i ∈ range M, (2 * ∑ a ∈ range (ni s), (if ik s a = i then t a else 0) * ∑ i_1 ∈ range M, ∑ j ∈ range M, ga (iu s a) i_1 j * c i i_1 j - ∑ a ∈ range (ni s), ∑ b ∈ range (ni s), ((if ik s a = i then t a else 0) * if ik s b = i then t b else 0) * (Numerics.GG 1 (iu s a) (iu s b) + GT (iu s a) (iu s b) / sig s i)) ≤ ∑ i ∈ range M, V i
  refine le_trans (le_of_eq ?_) this
  --> ⊢ … = ∑ i ∈ range M, (2 * ∑ a ∈ range (ni s), (if ik s a = i then t a else 0) * ∑ i_1 ∈ range M, ∑ j ∈ range M, ga (iu s a) i_1 j * c i i_1 j - ∑ a ∈ range (ni s), ∑ b ∈ range (ni s), ((if ik s a = i then t a else 0) * if ik s b = i then t b else 0) * (Numerics.GG 1 (iu s a) (iu s b) + GT (iu s a) (iu s b) / sig s i))
  rw [Finset.sum_sub_distrib,←Finset.mul_sum,←sub_sub_eq_add_sub]
  --> ⊢ … - (bl s (fun x1 x2 => Dr x1 x2 s) t t - …) = 2 * ∑ i ∈ range M, … - ∑ x ∈ range M, ∑ a ∈ range (ni s), ∑ b ∈ range (ni s), ((if ik s a = x then t a else 0) * if ik s b = x then t b else 0) * (Numerics.GG 1 (iu s a) (iu s b) + GT (iu s a) (iu s b) / sig s x)
  refine congrArg₂ _ (congrArg _ ?_) ?_
  --> ⊢ (S3 fun i j k => bb s t i j k * c i j k) = …
  · simp only [bb,Finset.sum_mul,S3s]; symm; rw [Finset.sum_comm]; refine Finset.sum_congr rfl fun a ha => ?_
    --> a : ℕ;  ha : a ∈ range (ni s)
    --> ⊢ ∑ x ∈ range M, (if ik s a = x then t a else 0) * ∑ i ∈ range M, ∑ j ∈ range M, ga (iu s a) i j * c x i j = S3 fun i j k => t a * Numerics.ev s a i j k * c i j k
    simp [S3,Numerics.ev,(h a (Finset.mem_range.1 ha)).2,Finset.mul_sum,mul_assoc]
  --> ⊢ (bl s (fun x1 x2 => Dr x1 x2 s) t t - S3 fun i j k => ww s i j k * (bb s t i j k * bb s t i j k)) = ∑ x ∈ range M, ∑ a ∈ range (ni s), ∑ b ∈ range (ni s), ((if ik s a = x then t a else 0) * if ik s b = x then t b else 0) * (Numerics.GG 1 (iu s a) (iu s b) + GT (iu s a) (iu s b) / sig s x)
  · unfold bb; rw [bex,sub_eq_iff_eq_add,Finset.sum_comm]; unfold bl; rw [←Finset.sum_add_distrib]; refine Finset.sum_congr rfl fun a ha => ?_
    --> a : ℕ;  ha : a ∈ range (ni s)
    --> ⊢ ∑ b ∈ range (ni s), t a * t b * (fun x1 x2 => Dr x1 x2 s) a b = ∑ x ∈ range M, … + ∑ b ∈ range (ni s), t a * t b * (fun a b => S3 fun i j k => ww s i j k * Numerics.ev s a i j k * Numerics.ev s b i j k) a b
    rw [Finset.sum_comm,←Finset.sum_add_distrib]; refine Finset.sum_congr rfl fun b hb => ?_
    --> b : ℕ;  hb : b ∈ range (ni s)  ⊢ … = ∑ x ∈ range M, … + …
    by_cases e : ik s a=ik s b <;> simp [S3,Numerics.ev,Dr,e,(h b (Finset.mem_range.1 hb)).2]
    --> e : ik s a = ik s b
    --> ⊢ t a * t b * (∑ x ∈ range M, ∑ x_1 ∈ range M, ww s (ik s b) x x_1 * ga (iu s a) x x_1 * ga (iu s b) x x_1 + Numerics.GG 1 (iu s a) (iu s b) + GT (iu s a) (iu s b) / sig s (ik s b)) = t a * t b * (Numerics.GG 1 (iu s a) (iu s b) + GT (iu s a) (iu s b) / sig s (ik s b)) + t a * t b * ∑ x ∈ range M, ∑ x_1 ∈ range M, ww s (ik s b) x x_1 * ga (iu s a) x x_1 * ga (iu s b) x x_1
    ring
lemma ppp {s} (h : FI s) (m5 : 5≤M) (d4 : dd 4=dd 3) (th : EL s<thr s)
  (h1 : ∀ v<nv s, lw s v 0<M ∧ lw s v 1<M ∧ lw s v 2<M ∧ dd (lw s v 0)+dd (lw s v 1)+dd (lw s v 2)<thr s)
  (h2 : ∀ i<M, ∀ j<M, ∀ k<M, thr s≤dd i+dd j+dd k ∨ (s=1 ∧ (i<3 ∧ j<3 ∨ j<3 ∧ k<3 ∨ k<3 ∧ i<3)) ∨ ∑ v∈range (nv s), look s i j k v=1)
  (h3 : psd (nv s) fun v w => (if v=w then dd (lw s v 0)+dd (lw s v 1)+dd (lw s v 2)-EL s else 0)+∑ p∈range 3, ∑ a∈range (ni s), TT s p a v*YY w s p a+1000000000000*Pn s (lw s v 0) (lw s v 1) (lw s v 2) w)
  (c : ℕ → ℕ → ℕ → ℝ) (s1 : ∀ i j k, c j i k= -c i j k) (s2 : ∀ i j k, c i j k+c j k i+c k i j=0)
  (s3 : s=1 → ∀ i j k, (i<3 ∧ j<3 ∨ j<3 ∧ k<3 ∨ k<3 ∧ i<3) → c i j k=0)
  (s4 : s=1 → ∀ i j k, i<5 → j<5 → k<5 → c (mi i) (mi j) (mi k)= -c i j k)
  (s5 : s=1 → ∀ i j k, i<4 → j<4 → k<4 → c i j k=0)
  {U V X : ℕ → ℝ} (t0 : ∀ k<M, TwoB (U k) (sig s k) (c k)) (t1 : ∀ k<M, TwoB (V k) (sig s k) fun i j => c j k i) (t2 : ∀ k<M, TwoB (X k) (sig s k) fun i j => c i j k) :
  0≤∑ k∈range M, U k+∑ k∈range M, V k+∑ k∈range M, X k+S3 fun i j k => (dd i+dd j+dd k-EL s)*c i j k^2 := by
  let z v := c (lw s v 0) (lw s v 1) (lw s v 2)
  let t p a := ∑ v∈range (nv s), TT s p a v*z v
  let b i j k := bb s (t 0) i j k+bb s (t 1) j k i+bb s (t 2) k i j
  let f i j k := (dd i+dd j+dd k-EL s)*c i j k^2+2*(b i j k*c i j k)
  have lk i j k (a : i<M) (b : j<M) (d : k<M) (e : dd i+dd j+dd k<thr s) : ∑ v∈range (nv s), look s i j k v*z v=c i j k := by
    have this v : look s i j k v*z v=look s i j k v*c i j k := by unfold look; /-> ⊢ ↑(if lw s v 0 = i ∧ lw s v 1 = j ∧ lw s v 2 = k then 1 else 0) * z v = ↑(if lw s v 0 = i ∧ lw s v 1 = j ∧ lw s v 2 = k then 1 else 0) * c i j k -/ split_ifs with h <;> simp [z,h]
    simp only [this,←Finset.sum_mul]
    --> ⊢ (∑ i_1 ∈ range (nv s), look s i j k i_1) * c i j k = c i j k
    rcases h2 i a j b k d with h|h|h
    --> h : thr s ≤ dd i + dd j + dd k
    · linarith
    --> h : s = 1 ∧ (i < 3 ∧ j < 3 ∨ j < 3 ∧ k < 3 ∨ k < 3 ∧ i < 3)
    · simp [s3 h.1 i j k h.2]
    --> h : ∑ v ∈ range (nv s), look s i j k v = 1
    · simp [h]
  have pn i j k (a : i<M) (b : j<M) (d : k<M) (e : dd i+dd j+dd k<thr s) : ∑ v∈range (nv s), Pn s i j k v*z v=0 := by
    have m i (h : i<5) : mi i<M ∧ dd (mi i)=dd i := by interval_cases i <;> simp [mi,d4] <;> omega
    simp only [Pn,add_mul,ite_mul,zero_mul,Finset.sum_add_distrib,Finset.sum_ite_irrel,Finset.sum_const_zero,mul_assoc,←Finset.mul_sum,lk i j k a b d e,lk j i k b a d (by linarith),lk j k i b d a (by linarith),lk k i j d a b (by linarith)]
    --> ⊢ ((2 * c i j k + c j i k + c j k i + c k i j + if s = 1 ∧ i < 5 ∧ j < 5 ∧ k < 5 then c i j k + ∑ x ∈ range (nv s), look s (mi i) (mi j) (mi k) x * z x else 0) + if s = 1 ∧ i < 4 ∧ j < 4 ∧ k < 4 then c i j k else 0) = 0
    rw [ite_eq_right_iff.2,ite_eq_right_iff.2]
    --> ⊢ 2 * c i j k + c j i k + c j k i + c k i j + 0 + 0 = 0
    · linarith [s1 i j k,s2 i j k]
    --> ⊢ s = 1 ∧ i < 4 ∧ j < 4 ∧ k < 4 → c i j k = 0
    · exact fun ⟨h,a,b,d⟩ => s5 h i j k a b d
    --> ⊢ s = 1 ∧ i < 5 ∧ j < 5 ∧ k < 5 → c i j k + ∑ x ∈ range (nv s), look s (mi i) (mi j) (mi k) x * z x = 0
    · rintro ⟨h,a,b,d⟩; rw [lk _ _ _ (m i a).1 (m j b).1 (m k d).1 (by rwa [(m i a).2,(m j b).2,(m k d).2]),s4 h i j k a b d]; /-> h : s = 1;  a : i < 5;  b : j < 5;  d : k < 5  ⊢ c i j k + -c i j k = 0 -/ ring
  have A : S3 (fun i j k => ∑ v∈range (nv s), look s i j k v*f i j k)≤S3 fun i j k => f i j k+ww s i j k*b i j k^2 := by
    unfold S3; gcongr 3 with i a j a' k d
    --> i : ℕ;  a : i ∈ range M;  j : ℕ;  a' : j ∈ range M;  k : ℕ;  d : k ∈ range M
    --> ⊢ (fun i j k => …) i j k ≤ (fun i j k => f i j k + ww s i j k * b i j k ^ 2) i j k
    rw [Finset.mem_range] at a a' d
    --> a : i < M;  a' : j < M;  d : k < M
    beta_reduce; by_cases e : dd i+dd j+dd k<thr s
    --> e : dd i + dd j + dd k < thr s
    --> ⊢ ∑ v ∈ range (nv s), look s i j k v * f i j k ≤ f i j k + ww s i j k * b i j k ^ 2
    · rw [←Finset.sum_mul]; rcases h2 i a j a' k d with h|h|h
      --> h : thr s ≤ dd i + dd j + dd k
      --> ⊢ (∑ i_1 ∈ range (nv s), look s i j k i_1) * f i j k ≤ f i j k + ww s i j k * b i j k ^ 2
      · linarith
      --> h : s = 1 ∧ (i < 3 ∧ j < 3 ∨ j < 3 ∧ k < 3 ∨ k < 3 ∧ i < 3)
      --> ⊢ (∑ i_1 ∈ range (nv s), look s i j k i_1) * f i j k ≤ f i j k + ww s i j k * b i j k ^ 2
      · simp [s3 h.1 i j k h.2,f,ww,e]
      --> h : ∑ v ∈ range (nv s), look s i j k v = 1
      --> ⊢ (∑ i_1 ∈ range (nv s), look s i j k i_1) * f i j k ≤ f i j k + ww s i j k * b i j k ^ 2
      · simp [h,ww,e]
    --> e : ¬dd i + dd j + dd k < thr s
    --> ⊢ ∑ v ∈ range (nv s), look s i j k v * f i j k ≤ f i j k + ww s i j k * b i j k ^ 2
    · rw [Finset.sum_eq_zero]
      --> ⊢ 0 ≤ f i j k + ww s i j k * b i j k ^ 2
      · have p : 0<dd i+dd j+dd k-EL s := by linarith
        simp only [f,ww,e,if_false]; generalize dd i+dd j+dd k-EL s=D at p
        --> D : ℝ;  p : 0 < D  ⊢ 0 ≤ D * c i j k ^ 2 + 2 * (b i j k * c i j k) + 1 / D * b i j k ^ 2
        exact (div_nonneg (sq_nonneg (D*c i j k+b i j k)) p.le).trans_eq (by field_simp; /-> ⊢ (D * c i j k + b i j k) ^ 2 = D * c i j k * (D * c i j k + b i j k * 2) + b i j k ^ 2 -/ ring)
      --> ⊢ ∀ x ∈ range (nv s), look s i j k x * f i j k = 0
      · intro v m; rw [look,if_neg,Nat.cast_zero,zero_mul]; rintro ⟨rfl,rfl,rfl⟩; /-> v : ℕ;  m : v ∈ range (nv s);  a : lw s v 0 < M;  a' : lw s v 1 < M;  d : lw s v 2 < M;  e : ¬dd (lw s v 0) + dd (lw s v 1) + dd (lw s v 2) < thr s  ⊢ False -/ exact e (h1 v (Finset.mem_range.1 m)).2.2.2
  rw [S3s,Finset.sum_congr rfl (g:=fun v => f (lw s v 0) (lw s v 1) (lw s v 2)) (fun v m => by
    --> A : (∑ a ∈ range (nv s), S3 fun i j k => look s i j k a * f i j k) ≤ …;  v : ℕ;  m : v ∈ range (nv s)
    --> ⊢ (S3 fun i j k => look s i j k v * f i j k) = f (lw s v 0) (lw s v 1) (lw s v 2)
    obtain ⟨a,b,d,-⟩ := h1 v (Finset.mem_range.1 m); simp [S3,look,ite_and,a,b,d])] at A
  --> A : ∑ v ∈ range (nv s), f (lw s v 0) (lw s v 1) (lw s v 2) ≤ S3 fun i j k => f i j k + ww s i j k * b i j k ^ 2
  have B : 0≤∑ v∈range (nv s), (dd (lw s v 0)+dd (lw s v 1)+dd (lw s v 2)-EL s)*z v^2+∑ p∈range 3, ∑ a∈range (ni s), t p a*∑ w∈range (nv s), YY w s p a*z w := by
    refine (h3 z).trans_eq ?_
    --> ⊢ ∑ i ∈ range (nv s), ∑ j ∈ range (nv s), z i * (fun v w => (if v = w then … - EL s else 0) + ∑ p ∈ range 3, ∑ a ∈ range (ni s), TT s p a v * YY w s p a + 1000000000000 * Pn s (lw s v 0) (lw s v 1) (lw s v 2) w) i j * z j = ∑ v ∈ range (nv s), (dd (lw s v 0) + dd (lw s v 1) + dd (lw s v 2) - EL s) * z v ^ 2 + …
    simp only [t,Finset.sum_mul,Finset.sum_comm (s:=range (ni s)) (t:=range (nv s)),Finset.sum_comm (s:=range 3) (t:=range (nv s))]
    --> ⊢ ∑ x ∈ range (nv s), ∑ x_1 ∈ range (nv s), z x * ((if x = x_1 then dd (lw s x 0) + dd (lw s x 1) + dd (lw s x 2) - EL s else 0) + ∑ p ∈ range 3, ∑ a ∈ range (ni s), TT s p a x * YY x_1 s p a + 1000000000000 * Pn s (lw s x 0) (lw s x 1) (lw s x 2) x_1) * z x_1 = … + ∑ y ∈ range (nv s), ∑ x ∈ range 3, ∑ x_1 ∈ range (ni s), TT s x x_1 y * z y * ∑ w ∈ range (nv s), YY w s x x_1 * z w
    rw [←Finset.sum_add_distrib]; refine Finset.sum_congr rfl fun v m => ?_
    --> v : ℕ;  m : v ∈ range (nv s)
    --> ⊢ ∑ x ∈ range (nv s), z v * ((if v = x then … - EL s else 0) + ∑ p ∈ range 3, ∑ a ∈ range (ni s), TT s p a v * YY x s p a + 1000000000000 * Pn s (lw s v 0) (lw s v 1) (lw s v 2) x) * z x = (dd (lw s v 0) + dd (lw s v 1) + dd (lw s v 2) - EL s) * z v ^ 2 + ∑ x ∈ range 3, ∑ x_1 ∈ range (ni s), TT s x x_1 v * z v * …
    obtain ⟨a,b,d,e⟩ := h1 v (Finset.mem_range.1 m)
    --> A : ∑ v ∈ range (nv s), f (lw s v 0) (lw s v 1) (lw s v 2) ≤ S3 fun i j k => f i j k + ww s i j k * b✝ i j k ^ 2
    --> a : lw s v 0 < M;  b : lw s v 1 < M;  d : lw s v 2 < M
    --> e : dd (lw s v 0) + dd (lw s v 1) + dd (lw s v 2) < thr s
    simp only [mul_assoc,←Finset.mul_sum,add_mul,Finset.sum_add_distrib,pn _ _ _ a b d e,ite_mul,zero_mul,Finset.sum_ite_eq,m,if_true,Finset.sum_mul,Finset.sum_comm (t:=range (ni s)) (s:=range (nv s)),Finset.sum_comm (t:=range 3) (s:=range (nv s)),mul_left_comm (TT _ _ _ _) (z v)]; /-> ⊢ z v * (… * z v + ∑ x ∈ range 3, ∑ x_1 ∈ range (ni s), TT s x x_1 v * ∑ i ∈ range (nv s), YY i s x x_1 * z i + 1000000000000 * 0) = (dd (lw s v 0) + dd (lw s v 1) + dd (lw s v 2) - EL s) * z v ^ 2 + z v * ∑ i ∈ range 3, ∑ i_1 ∈ range (ni s), TT s i i_1 v * ∑ w ∈ range (nv s), YY w s i i_1 * z w -/ ring
  have Y p : ∑ a∈range (ni s), t p a*∑ w∈range (nv s), YY w s p a*z w=2*∑ v∈range (nv s), bb s (t p) (lw s v p) (lw s v ((p+1)%3)) (lw s v ((p+2)%3))*z v-bl s (Dr · · s) (t p) (t p)-bl s (Xc · · s) (t p) (t ((p+1)%3)) := by
    have this a : ∑ w∈range (nv s), YY w s p a*z w=2*∑ v∈range (nv s), Numerics.ev s a (lw s v p) (lw s v ((p+1)%3)) (lw s v ((p+2)%3))*z v-∑ b∈range (ni s), Dr a b s*t p b-∑ b∈range (ni s), Xc a b s*t ((p+1)%3) b := by
      rw [Finset.sum_congr rfl fun w m => by rw [YY,if_pos (Finset.mem_range.1 m)]]
      --> ⊢ ∑ w ∈ range (nv s), (2 * Numerics.ev s a (lw s w p) (lw s w ((p + 1) % 3)) (lw s w ((p + 2) % 3)) - ∑ b ∈ range (ni s), Dr a b s * TT s p b w - ∑ b ∈ range (ni s), Xc a b s * TT s ((p + 1) % 3) b w) * z w = …
      simp only [t,sub_mul,Finset.sum_sub_distrib,Finset.sum_mul,Finset.mul_sum,mul_assoc,Finset.sum_comm (t:=range (ni s)) (s:=range (nv s))]
    simp only [this,bl,bb,mul_sub,Finset.sum_sub_distrib,Finset.sum_mul,Finset.mul_sum,Finset.sum_comm (t:=range (ni s)) (s:=range (nv s))]
    refine congrArg₂ _ (congrArg₂ _ ?_ ?_) ?_ <;> congr! 2 <;> ring
  simp only [Y,Finset.sum_range_succ,Finset.sum_range_zero,Nat.reduceAdd,Nat.reduceMod] at B
  have d0 := dirc h (t 0) t0; have d1 := dirc h (t 1) t1; have d2 := dirc h (t 2) t2
  --> d0 : ((2 * S3 fun i j k => bb s (t 0) i j k * c i j k) + S3 fun i j k => ww s i j k * (bb s (t 0) i j k * bb s (t 0) i j k)) - bl s (fun x1 x2 => Dr x1 x2 s) (t 0) (t 0) ≤ ∑ k ∈ range M, U k
  --> d1 : ((2 * S3 fun i j k => bb s (t 1) i j k * c k i j) + S3 fun i j k => ww s i j k * (bb s (t 1) i j k * bb s (t 1) i j k)) - bl s (fun x1 x2 => Dr x1 x2 s) (t 1) (t 1) ≤ ∑ k ∈ range M, V k
  --> d2 : ((2 * S3 fun i j k => bb s (t 2) i j k * c j k i) + S3 fun i j k => ww s i j k * (bb s (t 2) i j k * bb s (t 2) i j k)) - bl s (fun x1 x2 => Dr x1 x2 s) (t 2) (t 2) ≤ ∑ k ∈ range M, X k
  simp only [←exch h] at B
  let g (t u) (c : ℕ → ℕ → ℕ → ℝ) i j k := 2*(bb s t i j k*c i j k)+ww s i j k*(bb s t i j k*bb s t i j k)+2*(ww s i j k*(bb s t i j k*bb s u j k i))
  have E i j k : f i j k+ww s i j k*b i j k^2=(dd i+dd j+dd k-EL s)*c i j k^2+g (t 0) (t 1) c i j k+g (t 1) (t 2) (fun k i j => c j k i) j k i+g (t 2) (t 0) (fun k i j => c i j k) k i j := by
    simp only [g,f,b,wwr s j k i,wwr s i j k]; ring
  simp only [E,S3,Finset.sum_add_distrib] at A
  --> A : … ≤ ∑ x ∈ range M, ∑ x_1 ∈ range M, ∑ x_2 ∈ range M, (dd x + dd x_1 + dd x_2 - EL s) * c x x_1 x_2 ^ 2 + ∑ x ∈ range M, ∑ x_1 ∈ range M, ∑ x_2 ∈ range M, g (t 0) (t 1) c x x_1 x_2 + ∑ x ∈ range M, ∑ x_1 ∈ range M, ∑ x_2 ∈ range M, g (t 1) (t 2) (fun k i j => c j k i) x_1 x_2 x + ∑ x ∈ range M, ∑ x_1 ∈ range M, ∑ x_2 ∈ range M, g (t 2) (t 0) (fun k i j => c i j k) x_2 x x_1
  rw [s3r M (g (t 1) _ _),←s3r M (fun i j k => g (t 2) (t 0) (fun k i j => c i j k) k i j)] at A
  --> A : … ≤ … + ∑ i ∈ range M, ∑ j ∈ range M, ∑ k ∈ range M, g (t 1) (t 2) (fun k i j => c j k i) i j k + ∑ i ∈ range M, ∑ j ∈ range M, ∑ k ∈ range M, g (t 2) (t 0) (fun k i j => c i j k) i j k
  simp only [g,f,b,add_mul,Finset.sum_add_distrib,←Finset.mul_sum] at A
  simp only [S3,z] at B d0 d1 d2 ⊢
  --> d0 : 2 * ∑ x ∈ range M, ∑ x_1 ∈ range M, ∑ x_2 ∈ range M, bb s (t 0) x x_1 x_2 * c x x_1 x_2 + ∑ x ∈ range M, ∑ x_1 ∈ range M, ∑ x_2 ∈ range M, ww s x x_1 x_2 * (bb s (t 0) x x_1 x_2 * bb s (t 0) x x_1 x_2) - … ≤ ∑ k ∈ range M, U k
  --> d1 : 2 * ∑ x ∈ range M, ∑ x_1 ∈ range M, ∑ x_2 ∈ range M, bb s (t 1) x x_1 x_2 * c x_2 x x_1 + ∑ x ∈ range M, ∑ x_1 ∈ range M, ∑ x_2 ∈ range M, ww s x x_1 x_2 * (bb s (t 1) x x_1 x_2 * bb s (t 1) x x_1 x_2) - … ≤ ∑ k ∈ range M, V k
  --> d2 : 2 * ∑ x ∈ range M, ∑ x_1 ∈ range M, ∑ x_2 ∈ range M, bb s (t 2) x x_1 x_2 * c x_1 x_2 x + ∑ x ∈ range M, ∑ x_1 ∈ range M, ∑ x_2 ∈ range M, ww s x x_1 x_2 * (bb s (t 2) x x_1 x_2 * bb s (t 2) x x_1 x_2) - … ≤ ∑ k ∈ range M, X k
  --> ⊢ 0 ≤ … + ∑ x ∈ range M, ∑ x_1 ∈ range M, ∑ x_2 ∈ range M, (dd x + dd x_1 + dd x_2 - EL s) * c x x_1 x_2 ^ 2
  linarith
lemma pairQ {s V c} (h : TwoB V (sQ s) c) (n : 0<NU) (h1 : ∀ i<M, ∀ j<M, i=0 ∧ j=0 ∨ 0<bet s i j) (m : 0<M)
  (h2 : 0≤bet s 0 0+2*tau s*ga 0 0 0-tau s^2*(Numerics.GG 1 0 0+GT 0 0/sQ s+∑ i∈range M, ∑ j∈range M, if i=0 ∧ j=0 then 0 else ga 0 i j^2/bet s i j)) : 0≤V+∑ i∈range M, ∑ j∈range M, bet s i j*c i j^2 := by
  have a := h 1 (fun _ => 0) (fun _ => tau s*c 0 0) fun _ _ => n
  --> a : 2 * ∑ a ∈ range 1, tau s * c 0 0 * ∑ i ∈ range M, ∑ j ∈ range M, ga 0 i j * c i j - ∑ a ∈ range 1, ∑ b ∈ range 1, tau s * c 0 0 * (tau s * c 0 0) * (Numerics.GG 1 0 0 + GT 0 0 / sQ s) ≤ V
  simp only [Finset.sum_range_one] at a
  --> a : 2 * (tau s * c 0 0 * …) - … ≤ V
  have b : ∑ i∈range M, ∑ j∈range M, (if j=0 then if i=0 then (bet s 0 0+2*tau s*ga 0 0 0)*c 0 0^2 else 0 else 0)≤∑ i∈range M, ∑ j∈range M, (bet s i j*c i j^2+2*tau s*c 0 0*(ga 0 i j*c i j)+(tau s*c 0 0)^2*if i=0 ∧ j=0 then 0 else ga 0 i j^2/bet s i j) := by
    gcongr 2 with i a j b
    --> i : ℕ;  a : i ∈ range M;  j : ℕ;  b : j ∈ range M  ⊢ (if j = 0 then … else 0) ≤ … + …
    by_cases e : i=0 ∧ j=0
    --> e : i = 0 ∧ j = 0
    · simp [e.1,e.2]; /-> ⊢ … ≤ bet s 0 0 * c 0 0 ^ 2 + 2 * tau s * c 0 0 * (ga 0 0 0 * c 0 0) -/ linarith
    --> e : ¬(i = 0 ∧ j = 0)
    have p := (h1 i (Finset.mem_range.1 a) j (Finset.mem_range.1 b)).resolve_left e
    --> p : 0 < bet s i j
    rw [←ite_and,if_neg e,if_neg (mt And.symm e)]
    --> ⊢ 0 ≤ … + (tau s * c 0 0) ^ 2 * (ga 0 i j ^ 2 / bet s i j)
    exact (div_nonneg (sq_nonneg (bet s i j*c i j+tau s*c 0 0*ga 0 i j)) p.le).trans_eq (by field_simp; /-> ⊢ (bet s i j * c i j + tau s * c 0 0 * ga 0 i j) ^ 2 = bet s i j * c i j * (bet s i j * c i j + tau s * c 0 0 * ga 0 i j * 2) + tau s ^ 2 * c 0 0 ^ 2 * ga 0 i j ^ 2 -/ ring)
  simp only [Finset.sum_ite_eq',Finset.mem_range,m,if_true,Finset.sum_add_distrib,←Finset.mul_sum] at b
  --> b : … ≤ ∑ x ∈ range M, ∑ x_1 ∈ range M, bet s x x_1 * c x x_1 ^ 2 + 2 * tau s * c 0 0 * ∑ i ∈ range M, ∑ i_1 ∈ range M, ga 0 i i_1 * c i i_1 + (tau s * c 0 0) ^ 2 * ∑ i ∈ range M, ∑ i_1 ∈ range M, if i = 0 ∧ i_1 = 0 then 0 else ga 0 i i_1 ^ 2 / bet s i i_1
  linarith [mul_nonneg h2 (sq_nonneg (c 0 0))]
end W

end
noncomputable section
open MeasureTheory Real Matrix
open Finset (range)
namespace TB
open Numerics (boys gA gX gb gc gs go gn NU M ga al ctr)
abbrev SS := Space×Space
def e2 (z : SS) := trp ![z.1,z.2]
lemma me2 : MeasurePreserving e2 := mptr.comp (volume_preserving_finTwoArrow Space).symm
def g2 (A B X : ℝ) (p q : ℕ → ℝ) (z : SS) := exp (∑ d : Fin 3, (-(A*z.1 d^2+B*z.2 d^2+2*X*z.1 d*z.2 d)+2*(p d*z.1 d+q d*z.2 d)))
def z2 (A B X : ℝ) (p q : ℕ → ℝ) := (π*√(1/(A*B-X^2)))^3*exp (1/(A*B-X^2)*∑ d∈range 3, (B*p d^2+A*q d^2-2*X*p d*q d))
def rr (s r : ℝ) := 2*√(1/s/π)*((3*s/2+r)*boys 0 (r/s)-(3*s/2+2*r)*boys 1 (r/s)+r*boys 2 (r/s))
def PD (A B X : ℝ) := ∀ x y : ℝ, x≠0 ∨ y≠0 → 0<A*x^2+B*y^2+2*X*x*y
lemma g2i {A B X} (h : PD A B X) (p q) : HI (g2 A B X p q) (z2 A B X p q) ∧ Integrable (fun z => g2 A B X p q z/‖z.1-z.2‖) ∧
    HI (fun z => ‖z.1-z.2‖*g2 A B X p q z) (z2 A B X p q*rr ((A+B+2*X)*(1/(A*B-X^2))) (∑ d∈range 3, (1/(A*B-X^2)*((B+X)*p d-(A+X)*q d))^2)) := by
  have a0 : 0<A := by simpa using h 1 0 (by simp)
  have d0 : 0<A*B-X^2 := by
    have := h X (-A) (by simp [a0.ne'])
    --> this : 0 < A * X ^ 2 + B * (-A) ^ 2 + 2 * X * X * -A
    exact pos_of_mul_pos_right (a:=A) (by linarith) a0.le
  unfold z2
  --> ⊢ HI (g2 A B X p q) ((π * √(1 / (A * B - X ^ 2))) ^ 3 * rexp (1 / (A * B - X ^ 2) * ∑ d ∈ range 3, (B * p d ^ 2 + A * q d ^ 2 - 2 * X * p d * q d))) ∧ … ∧ HI … ((π * √(1 / (A * B - X ^ 2))) ^ 3 * rexp (1 / (A * B - X ^ 2) * ∑ d ∈ range 3, (B * p d ^ 2 + A * q d ^ 2 - 2 * X * p d * q d)) * …)
  set D := 1/(A*B-X^2) with hD
  --> ⊢ HI (g2 A B X p q) ((π * √D) ^ 3 * rexp (D * …)) ∧ … ∧ HI … ((π * √D) ^ 3 * rexp (D * …) * rr ((A + B + 2 * X) * D) (∑ d ∈ range 3, (D * ((B + X) * p d - (A + X) * q d)) ^ 2))
  set s := (A+B+2*X)*D with hs
  --> ⊢ … ∧ … ∧ HI … (… * rr s …)
  have s0 : 0<s := mul_pos (by simpa using h 1 1 (by simp)) (by positivity)
  let m : Mx 2 := !![A,X;X,B]
  let C : Mx 2 := !![D*B,-D*X;-D*X,D*A]
  let b : Fin 3 → Vc 2 := fun d => ![p d,q d]
  let w : Vc 2 := ![1,-1]
  have hm : m.PosDef := by
    refine .of_dotProduct_mulVec_pos (by ext i j; fin_cases i <;> fin_cases j <;> rfl) fun x hx => ?_
    --> x : Fin 2 → ℝ;  hx : x ≠ 0  ⊢ 0 < star x ⬝ᵥ m *ᵥ x
    have := h (x 0) (x 1) (by contrapose! hx; ext i; /-> hx : x 0 = 0 ∧ x 1 = 0;  i : Fin 2  ⊢ x i = 0 i -/ fin_cases i <;> simp [hx])
    --> this : 0 < A * x 0 ^ 2 + B * x 1 ^ 2 + 2 * X * x 0 * x 1
    simp [m,mulVec,dotProduct]; /-> ⊢ 0 < x 0 * (A * x 0 + X * x 1) + x 1 * (X * x 0 + B * x 1) -/ linarith
  have k : m*C=1 := by
    ext i j; /-> i j : Fin 2  ⊢ (m * C) i j = 1 i j -/ fin_cases i <;> fin_cases j <;> simp [Matrix.vecHead,Matrix.vecTail,m,C] <;> grind
  have sw : s=w ⬝ᵥ C *ᵥ w := by simp [Matrix.vecHead,Matrix.vecTail,w,C,hs]; /-> ⊢ (A + B + 2 * X) * D = D * B + D * X + (D * A + D * X) -/ ring
  have e z : g2 A B X p q z=∏ d, gau m (b d) (e2 z d) := by
    simp only [g2,gau,exp_sum]; congr! 2; simp [m,b,e2,trp,mulVec,dotProduct]; /-> x✝ : Fin 3;  a✝ : x✝ ∈ Finset.univ  ⊢ -(2 * X * z.1.ofLp x✝ * z.2.ofLp x✝) + (-(B * z.2.ofLp x✝ ^ 2) + -(A * z.1.ofLp x✝ ^ 2)) = -(z.2.ofLp x✝ * (X * z.1.ofLp x✝ + B * z.2.ofLp x✝)) + -(z.1.ofLp x✝ * (A * z.1.ofLp x✝ + X * z.2.ofLp x✝)) -/ ring
  have ez : (π*√D)^3*exp (D*∑ d∈range 3, (B*p d^2+A*q d^2-2*X*p d*q d))=∏ d, gZ m C (b d) := by
    simp only [gZ,Finset.prod_mul_distrib,←exp_sum,Fin.prod_const]; congr 2
    --> ⊢ π * √D = √(π ^ 2 / det m)
    · rw [show π^2/m.det=π^2*D by simp [m,hD]; ring,sqrt_mul (sq_nonneg _),sqrt_sq pi_pos.le]
    --> ⊢ D * ∑ d ∈ range 3, (B * p d ^ 2 + A * q d ^ 2 - 2 * X * p d * q d) = ∑ x, b x ⬝ᵥ C *ᵥ b x
    · simp [Matrix.vecHead,Matrix.vecTail,Finset.sum_range_succ,Fin.sum_univ_three,b,C]; /-> ⊢ D * (B * p 0 ^ 2 + A * q 0 ^ 2 + (B * p 1 ^ 2 + A * q 1 ^ 2) + (B * p 2 ^ 2 + A * q 2 ^ 2) - (2 * X * p 0 * q 0 + 2 * X * p 1 * q 1 + 2 * X * p 2 * q 2)) = p 0 * (p 0 * (D * B) + -(q 0 * (D * X))) + q 0 * (-(p 0 * (D * X)) + q 0 * (D * A)) + (p 1 * (p 1 * (D * B) + -(q 1 * (D * X))) + q 1 * (-(p 1 * (D * X)) + q 1 * (D * A))) + (p 2 * (p 2 * (D * B) + -(q 2 * (D * X))) + q 2 * (-(p 2 * (D * X)) + q 2 * (D * A))) -/ ring
  have er (z : SS) : rho w 0 (e2 z)=‖z.1-z.2‖^2 := by rw [nrm2]; /-> ⊢ rho w 0 (e2 z) = ∑ d, (z.1 - z.2).ofLp d ^ 2 -/ simp [rho,af,w,e2,trp,dotProduct,sub_eq_add_neg]
  set r := ∑ d∈range 3, (D*((B+X)*p d-(A+X)*q d))^2 with hr
  --> ⊢ … ∧ … ∧ HI … (… * rr s r)
  have hx : r=rho w 0 fun d => C *ᵥ b d := by simp [Matrix.vecHead,Matrix.vecTail,hr,rho,af,Finset.sum_range_succ,Fin.sum_univ_three,b,C,w]; /-> ⊢ (D * ((B + X) * p 0 - (A + X) * q 0)) ^ 2 + (D * ((B + X) * p 1 - (A + X) * q 1)) ^ 2 + (D * ((B + X) * p 2 - (A + X) * q 2)) ^ 2 = (p 0 * (D * B + D * X) + q 0 * (-(D * X) + -(D * A))) ^ 2 + (p 1 * (D * B + D * X) + q 1 * (-(D * X) + -(D * A))) ^ 2 + (p 2 * (D * B + D * X) + q 2 * (-(D * X) + -(D * A))) ^ 2 -/ ring
  have hX : rho w 0 (fun d => C *ᵥ b d)=r/s*s := by rw [←hx]; /-> ⊢ r = r / s * s -/ field_simp
  rw [ez]
  --> ⊢ HI (g2 A B X p q) (∏ d, gZ m C (b d)) ∧ … ∧ HI … ((∏ d, gZ m C (b d)) * rr s r)
  refine ⟨((HI.prod fun d => J0 hm k (b d)).comp me2).cg e rfl,?_,?_⟩
  --> ⊢ Integrable (fun z => g2 A B X p q z / ‖z.1 - z.2‖) volume
  · exact (((Cou hm k b (fun _ => (0,1)) (fun _ => (0,1)) w 0 sw s0 hX 1 0 0 (by simp [QT,af,cv])).comp me2).cg (fun z => by simp [er,e,FF,af]) rfl).1
  --> ⊢ HI (fun z => ‖z.1 - z.2‖ * g2 A B X p q z) ((∏ d, gZ m C (b d)) * rr s r)
  let u (c d : Fin 3) : Af 2 := if d=c then (w,0) else (0,1)
  have H c := (Cou hm k b (u c) (u c) w 0 sw s0 hX (af (w,0) (C *ᵥ b c)^2+s/2) (-2*af (w,0) (C *ᵥ b c)^2-s/2) (af (w,0) (C *ᵥ b c)^2) (fun T => by
    --> c : Fin 3;  T : ℝ
    --> ⊢ ∏ d, QT C (b d) (u c d) (u c d) (w, 0 d) (T / s) = af (w, 0) (C *ᵥ b c) ^ 2 + s / 2 + (-2 * af (w, 0) (C *ᵥ b c) ^ 2 - s / 2) * T + af (w, 0) (C *ᵥ b c) ^ 2 * T ^ 2
    rw [Finset.prod_eq_single c (fun d _ n => by simp [u,n,QT,af,cv]) (by simp)]
    --> ⊢ QT C (b c) (u c c) (u c c) (w, 0 c) (T / s) = …
    simp only [u,if_true,QT,cv,←sw,Pi.zero_apply]; field_simp; ring)).comp me2
  --> H : ∀ (c : Fin 3), HI (fun x => FF m b (u c) (u c) (e2 x) / √(rho w 0 (e2 x))) ((∏ d, gZ m C (b d)) * (2 * √(1 / s / π) * ((af (w, 0) (C *ᵥ b c) ^ 2 + s / 2) * boys 0 (r / s) + (-2 * af (w, 0) (C *ᵥ b c) ^ 2 - s / 2) * boys 1 (r / s) + af (w, 0) (C *ᵥ b c) ^ 2 * boys 2 (r / s))))
  refine (HI.sum Finset.univ fun c _ => H c).cg (fun z => ?_) ?_
  --> z : SS  ⊢ ‖z.1 - z.2‖ * g2 A B X p q z = ∑ i, FF m b (u i) (u i) (e2 z) / √(rho w 0 (e2 z))
  · have : ∑ c, FF m b (u c) (u c) (e2 z)=rho w 0 (e2 z)*g2 A B X p q z := by
      simp [e,FF,rho,Fin.sum_univ_three,Fin.prod_univ_three,u,af]; ring
    rw [←Finset.sum_div,this,er,sqrt_sq (norm_nonneg _),mul_div_right_comm,sq,mul_self_div_self]
  --> ⊢ (∏ d, gZ m C (b d)) * rr s r = ∑ i, (∏ d, gZ m C (b d)) * (2 * √(1 / s / π) * ((af (w, 0) (C *ᵥ b i) ^ 2 + s / 2) * boys 0 (r / s) + (-2 * af (w, 0) (C *ᵥ b i) ^ 2 - s / 2) * boys 1 (r / s) + af (w, 0) (C *ᵥ b i) ^ 2 * boys 2 (r / s)))
  · unfold rr; generalize r/s=y; rw [hx]; simp only [rho,Fin.sum_univ_three,Pi.zero_apply]; ring
def lo (g f : ℕ) := g2 (gA g f) (gA g (1-f)) (gX g) (gb g f) (gb g (1-f))
def Ok (g) := 0<gA g 0 ∧ gX g^2<gA g 0*gA g 1
def FT := ∀ u<NU, ∀ t<gn u, Ok (go u+t)
lemma Ok.pd {g f} (h : Ok g) (k : f<2) : PD (gA g f) (gA g (1-f)) (gX g) := by
  have : PD (gA g 0) (gA g 1) (gX g) := fun x y n => by
    --> x y : ℝ;  n : x ≠ 0 ∨ y ≠ 0  ⊢ 0 < gA g 0 * x ^ 2 + gA g 1 * y ^ 2 + 2 * gX g * x * y
    have a := h.1; have b := sub_pos.2 h.2
    --> a : 0 < gA g 0;  b : 0 < gA g 0 * gA g 1 - gX g ^ 2
    by_cases y0 : y=0
    --> y0 : y = 0
    · have := n.resolve_right (not_not.2 y0); simp [y0]; /-> this : x ≠ 0  ⊢ 0 < gA g 0 * x ^ 2 -/ positivity
    --> y0 : ¬y = 0
    have : 0<(gA g 0*gA g 1-gX g^2)*y^2 := by positivity
    exact pos_of_mul_pos_right (a:=gA g 0) (by linarith [sq_nonneg (gA g 0*x+gX g*y)]) a.le
  interval_cases f
  --> k : 0 < 2  ⊢ PD (gA g 0) (gA g (1 - 0)) (gX g)
  · exact this
  --> k : 1 < 2  ⊢ PD (gA g 1) (gA g (1 - 1)) (gX g)
  · intro x y n; have := this y x n.symm; simp only [Nat.sub_self]; /-> x y : ℝ;  n : x ≠ 0 ∨ y ≠ 0;  this : 0 < gA g 0 * y ^ 2 + gA g 1 * x ^ 2 + 2 * gX g * y * x  ⊢ 0 < gA g 1 * x ^ 2 + gA g 0 * y ^ 2 + 2 * gX g * x * y -/ linarith
lemma loo {g f h e K} (a : Ok g) (b : Ok h) (hf : f<2) (he : e<2) (hK : K<2) : HI (fun z : SS => ‖z.1-z.2‖^K*(lo g f z*lo h e z)) (Numerics.G0 K g f h e) := by
  have := g2i (A:=gA g f+gA h e) (B:=gA g (1-f)+gA h (1-e)) (X:=gX g+gX h) (fun x y n => by linarith [a.pd hf x y n,b.pd he x y n]) (fun d => gb g f d+gb h e d) (fun d => gb g (1-f) d+gb h (1-e) d)
  interval_cases K
  --> hK : 0 < 2  ⊢ HI (fun z => ‖z.1 - z.2‖ ^ 0 * (lo g f z * lo h e z)) (Numerics.G0 0 g f h e)
  · refine this.1.cg (fun z => ?_) (by simp [Numerics.G0,z2])
    --> z : SS
    --> ⊢ … = g2 (gA g f + gA h e) (gA g (1 - f) + gA h (1 - e)) (gX g + gX h) (fun d => gb g f d + gb h e d) (fun d => gb g (1 - f) d + gb h (1 - e) d) z
    simp only [lo,g2,pow_zero,one_mul,←exp_add,Fin.sum_univ_three]; congr 1; ring
  --> hK : 1 < 2  ⊢ HI (fun z => ‖z.1 - z.2‖ ^ 1 * (lo g f z * lo h e z)) (Numerics.G0 1 g f h e)
  · refine this.2.2.cg (fun z => ?_) (by simp [Numerics.G0,z2,rr])
    --> z : SS
    --> ⊢ … = ‖z.1 - z.2‖ * g2 (gA g f + gA h e) (gA g (1 - f) + gA h (1 - e)) (gX g + gX h) (fun d => gb g f d + gb h e d) (fun d => gb g (1 - f) d + gb h (1 - e) d) z
    simp only [lo,g2,pow_one,←exp_add,Fin.sum_univ_three]; congr 2; ring
lemma sm {n} (c : ℕ → ℝ) {f : ℕ → SS → ℝ} {a : ℕ → ℝ} (h : ∀ i<n, HI (f i) (a i)) : HI (fun x => ∑ i∈range n, c i*f i x) (∑ i∈range n, c i*a i) := HI.sum _ fun i k => (h i (Finset.mem_range.1 k)).mul _
lemma sn {n} (c : ℕ → ℝ) {w : SS → ℝ} {f : ℕ → SS → ℝ} {a : ℕ → ℝ} (h : ∀ i<n, HI (fun z => f i z*w z) (a i)) : HI (fun x => (∑ i∈range n, c i*f i x)*w x) (∑ i∈range n, c i*a i) := (sm c h).cg (by simp [Finset.sum_mul,mul_assoc]) rfl
lemma fl {f g h : SS → ℝ} {a} (k : HI (fun z => f z*(g z*h z)) a) : HI (fun z => g z*(f z*h z)) a := k.cg (fun z => by ring) rfl
def hu (u f z) := ∑ t∈range (gn u), gc (go u+t)*lo (go u+t) f z
def gu (u z) := ∑ f∈range 2, gs u^f*hu u f z
lemma guu (h : FT) {u v K} (a : u<NU) (b : v<NU) (k : K<2) : HI (fun z => gu u z*(gu v z*‖z.1-z.2‖^K)) (Numerics.GG K u v) := by
  unfold gu hu Numerics.GG
  --> ⊢ HI (fun z => (∑ f ∈ range 2, gs u ^ f * ∑ t ∈ range (gn u), gc (go u + t) * lo (go u + t) f z) * ((∑ f ∈ range 2, gs v ^ f * ∑ t ∈ range (gn v), gc (go v + t) * lo (go v + t) f z) * ‖z.1 - z.2‖ ^ K)) (∑ f ∈ range 2, gs u ^ f * ∑ t ∈ range (gn u), gc (go u + t) * ∑ e ∈ range 2, gs v ^ e * ∑ r ∈ range (gn v), gc (go v + r) * Numerics.G0 K (go u + t) f (go v + r) e)
  refine sn _ fun f hf => sn _ fun t ht => fl (sn _ fun e he => sn _ fun r hr => ?_)
  --> f : ℕ;  hf : f < 2;  t : ℕ;  ht : t < gn u;  e : ℕ;  he : e < 2;  r : ℕ;  hr : r < gn v
  --> ⊢ HI (fun z => lo (go v + r) e z * (lo (go u + t) f z * ‖z.1 - z.2‖ ^ K)) (Numerics.G0 K (go u + t) f (go v + r) e)
  exact (loo (h u a t ht) (h v b r hr) hf he k).cg (fun z => by ring) rfl
lemma lol {g} (h : Ok g) (i j) : HI (fun z : SS => gc g*lo g 0 z*(lb i z.1*lb j z.2)) (Numerics.he i*Numerics.he j*Numerics.hh g i j) := by
  have := (g2i (A:=gA g 0+al i) (B:=gA g 1+al j) (X:=gX g) (fun x y n => by have := h.pd two_pos x y n; simp only [Nat.sub_zero] at this; linarith [mul_nonneg (alp i).le (sq_nonneg x),mul_nonneg (alp j).le (sq_nonneg y)]) (Numerics.hb i 0 g) (Numerics.hb j 1 g)).1
  --> this : HI (g2 (gA g 0 + al i) (gA g 1 + al j) (gX g) (Numerics.hb i 0 g) (Numerics.hb j 1 g)) (z2 (gA g 0 + al i) (gA g 1 + al j) (gX g) (Numerics.hb i 0 g) (Numerics.hb j 1 g))
  refine ((this.mul (Numerics.he i*Numerics.he j)).mul (gc g)).cg (fun z => ?_) ?_
  --> z : SS
  --> ⊢ … = gc g * (Numerics.he i * Numerics.he j * g2 (gA g 0 + al i) (gA g 1 + al j) (gX g) (Numerics.hb i 0 g) (Numerics.hb j 1 g) z)
  · rw [mul_assoc]; simp only [lo,g2,lb,R2,Numerics.he,Numerics.hb,←exp_add]; congr 2
    simp [Fin.sum_univ_three,Finset.sum_range_succ]; ring
  --> ⊢ Numerics.he i * Numerics.he j * Numerics.hh g i j = gc g * (Numerics.he i * Numerics.he j * z2 (gA g 0 + al i) (gA g 1 + al j) (gX g) (Numerics.hb i 0 g) (Numerics.hb j 1 g))
  · rw [mul_left_comm]; congr 1
    --> ⊢ Numerics.hh g i j = gc g * z2 (gA g 0 + al i) (gA g 1 + al j) (gX g) (Numerics.hb i 0 g) (Numerics.hb j 1 g)
    simp only [Numerics.hh,Numerics.hZ,Numerics.hD,Numerics.hA,Numerics.hn,z2,al]
    rw [mul_assoc]; congr 4; simp only [Finset.sum_range_succ,Finset.sum_range_zero]; ring
lemma phe (k x) : (ph k).1 x=∑ t∈range (Numerics.n2 k), Numerics.c2 k t*∑ s∈range (Numerics.n1 (Numerics.i2 k t)), Numerics.c1 (Numerics.i2 k t) s*lb (Numerics.i1 (Numerics.i2 k t) s) x := by
  simp [ph,Lc,lG]
lemma hup (h : FT) {u} (a : u<NU) (i j) : HI (fun z : SS => (ph i).1 z.1*((ph j).1 z.2*hu u 0 z)) (Numerics.H4 i j u) := by
  simp only [phe,Numerics.H4,Numerics.H3,Numerics.H2,Numerics.H1]
  refine sn _ fun _ _ => fl (sn _ fun _ _ => fl (sn _ fun _ _ => fl (sn _ fun _ _ => ?_)))
  --> x✝⁶ : x✝⁷ < Numerics.n2 i;  x✝⁴ : x✝⁵ < Numerics.n2 j;  x✝² : x✝³ < Numerics.n1 (Numerics.i2 i x✝⁷)
  --> x✝ : x✝¹ < Numerics.n1 (Numerics.i2 j x✝⁵)
  --> ⊢ HI (fun z => lb (Numerics.i1 (Numerics.i2 j x✝⁵) x✝¹) z.2 * (lb (Numerics.i1 (Numerics.i2 i x✝⁷) x✝³) z.1 * hu u 0 z)) (Numerics.H0 (Numerics.i1 (Numerics.i2 i x✝⁷) x✝³) (Numerics.i1 (Numerics.i2 j x✝⁵) x✝¹) u)
  simp only [Numerics.H0,Finset.mul_sum]
  --> ⊢ HI … (∑ i_1 ∈ range (gn u), Numerics.he … * Numerics.he … * Numerics.hh (go u + i_1) (Numerics.i1 (Numerics.i2 i x✝⁷) x✝³) (Numerics.i1 (Numerics.i2 j x✝⁵) x✝¹))
  exact (HI.sum _ fun t ht => lol (h u a t (Finset.mem_range.1 ht)) _ _).cg (fun z => by rw [←Finset.sum_mul,hu]; ring) rfl
def pp (i j) (z : SS) := (ph i).1 z.1*(ph j).1 z.2
lemma gup (h : FT) {u} (a : u<NU) (i j) : HI (fun z => gu u z*pp i j z) (ga u i j) := by
  refine ((hup h a i j).add (((hup h a j i).comp (e:=Prod.swap) Measure.measurePreserving_swap).mul (gs u))).cg (fun z => ?_) rfl
  --> z : SS
  --> ⊢ gu u z * pp i j z = ↑(ph i) z.1 * (↑(ph j) z.2 * hu u 0 z) + gs u * (↑(ph j) (Prod.swap z).1 * (↑(ph i) (Prod.swap z).2 * hu u 0 (Prod.swap z)))
  have : hu u 1 z=hu u 0 z.swap := by
    unfold hu lo g2; congr! 4; simp; /-> a✝¹ : x✝¹ ∈ range (gn u);  x✝ : Fin 3;  a✝ : x✝ ∈ Finset.univ  ⊢ (long) -/ ring
  simp [gu,pp,Finset.sum_range_succ,this]; /-> ⊢ (hu u 0 z + gs u * hu u 0 (Prod.swap z)) * (↑(ph i) z.1 * ↑(ph j) z.2) = … + gs u * (↑(ph j) z.2 * (↑(ph i) z.1 * hu u 0 (Prod.swap z))) -/ ring
def AA (a : ℕ → ℕ → ℝ) (z) := ∑ i∈range M, ∑ j∈range M, a i j*pp i j z
@[fun_prop] lemma phc (i) : Continuous (ph i).1 := (ph i).2.1.continuous
lemma gr1 (h : FG) (z : ℕ → ℝ) : Integrable (fun x => (∑ i∈range M, z i*(ph i).1 x)^2) ∧ ∫ x, (∑ i∈range M, z i*(ph i).1 x)^2≤∑ i∈range M, z i^2 := by
  constructor
  --> ⊢ Integrable (fun x => (∑ i ∈ range M, z i * ↑(ph i) x) ^ 2) volume
  · simpa using MemLp.integrable_sq (∑ i∈range M, z i•ph i).2.2.1
  --> ⊢ ∫ (x : Space), (∑ i ∈ range M, z i * ↑(ph i) x) ^ 2 ≤ ∑ i ∈ range M, z i ^ 2
  have := gram h z
  --> this : ‖∑ i ∈ range M, z i • GZ (ph i)‖ ^ 2 ≤ ∑ i ∈ range M, z i ^ 2
  simp only [←map_smul,←map_sum] at this
  --> this : ‖GZ (∑ x ∈ range M, z x • ph x)‖ ^ 2 ≤ ∑ i ∈ range M, z i ^ 2
  rw [←real_inner_self_eq_norm_sq,GZa] at this
  --> this : ∫ (x : Space), ↑(∑ x ∈ range M, z x • ph x) x * ↑(∑ x ∈ range M, z x • ph x) x ≤ ∑ i ∈ range M, z i ^ 2
  simpa [sq] using this
lemma gr2 (h : FG) (a) : Integrable (fun z => AA a z^2) ∧ ∫ z, AA a z^2≤∑ i∈range M, ∑ j∈range M, a i j^2 := by
  have p i j : MemLp (pp i j) 2 := (memLp_two_iff_integrable_sq (Continuous.aestronglyMeasurable (((phc i).comp continuous_fst).mul ((phc j).comp continuous_snd)))).2 (by
    --> i j : ℕ  ⊢ Integrable (fun x => (↑(ph i) ∘ Prod.fst * ↑(ph j) ∘ Prod.snd) x ^ 2) volume
    simp only [Pi.mul_apply,mul_pow]; /-> ⊢ Integrable (fun x => (↑(ph i) ∘ Prod.fst) x ^ 2 * (↑(ph j) ∘ Prod.snd) x ^ 2) volume -/ exact (MemLp.integrable_sq (ph i).2.2.1).mul_prod (MemLp.integrable_sq (ph j).2.2.1))
  have I : Integrable (fun z => AA a z^2) := (memLp_finset_sum _ fun i _ => memLp_finset_sum _ fun j _ => (p i j).const_mul _).integrable_sq
  have J := HI.sum (range M) fun j _ => ⟨(gr1 h (a · j)).1,rfl⟩
  --> J : HI (fun x => ∑ i ∈ range M, (∑ i_1 ∈ range M, a i_1 i * ↑(ph i_1) x) ^ 2) (∑ i ∈ range M, ∫ (x : Space), (∑ i_1 ∈ range M, a i_1 i * ↑(ph i_1) x) ^ 2)
  refine ⟨I,(integral_prod _ I).le.trans ((integral_mono I.integral_prod_left J.1 fun x => ?_).trans ?_)⟩
  --> x : Space
  --> ⊢ ∫ (y : Space), AA a (x, y) ^ 2 ≤ ∑ i ∈ range M, (∑ i_1 ∈ range M, a i_1 i * ↑(ph i_1) x) ^ 2
  · refine le_trans (le_of_eq ?_) (gr1 h _).2
    --> ⊢ ∫ (y : Space), AA a (x, y) ^ 2 = ∫ (x_1 : Space), (∑ i ∈ range M, … * ↑(ph i) x_1) ^ 2
    simp only [AA,pp,Finset.sum_mul,mul_assoc]; congr 1; ext y; /-> y : Space  ⊢ (∑ i ∈ range M, ∑ j ∈ range M, a i j * (↑(ph i) x * ↑(ph j) y)) ^ 2 = (∑ x_1 ∈ range M, ∑ x_2 ∈ range M, a x_2 x_1 * (↑(ph x_2) x * ↑(ph x_1) y)) ^ 2 -/ rw [Finset.sum_comm]
  --> ⊢ ∫ (x : Space), ∑ i ∈ range M, (∑ i_1 ∈ range M, a i_1 i * ↑(ph i_1) x) ^ 2 ≤ …
  · rw [J.2,Finset.sum_comm]; /-> ⊢ ∑ i ∈ range M, ∫ (x : Space), … ≤ ∑ y ∈ range M, ∑ x ∈ range M, a x y ^ 2 -/ exact Finset.sum_le_sum fun j _ => (gr1 h _).2
abbrev KK (R : ℝ) := ↥(Metric.closedBall (0:Space) R)
variable {R : ℝ}
instance : MeasureSpace (KK R) := Measure.Subtype.measureSpace
lemma mk1 : MeasurePreserving (Subtype.val : KK R → Space) volume (volume.restrict (Metric.closedBall 0 R)) := measurePreserving_subtype_coe measurableSet_closedBall
instance : IsFiniteMeasure (volume : Measure (KK R)) := ⟨by rw [Measure.Subtype.volume_univ measurableSet_closedBall.nullMeasurableSet]; exact measure_closedBall_lt_top⟩
def v2 (p : KK R×KK R) : SS := (p.1,p.2)
lemma mk2 : MeasurePreserving (v2 (R:=R)) volume (volume.restrict (Metric.closedBall 0 R ×ˢ Metric.closedBall 0 R)) := by
  have := (mk1 (R:=R)).prod (mk1 (R:=R)); /-> this : MeasurePreserving (Prod.map Subtype.val Subtype.val) (volume.prod volume) ((volume.restrict (Metric.closedBall 0 R)).prod (volume.restrict (Metric.closedBall 0 R))) -/ rwa [Measure.prod_restrict] at this
lemma res {A B : Type} [MeasureSpace A] [MeasureSpace B] {e : A → B} {S} (m : MeasurePreserving e volume (volume.restrict S)) {f : B → ℝ} (h : Integrable f) : HI (fun x => f (e x)) (∫ x in S, f x) :=
  ⟨m.integrable_comp_of_integrable h.restrict,by rw [←m.map_eq,integral_map m.aemeasurable (m.map_eq ▸ h.restrict.1)]⟩
def fk (R:ℝ) (i:ℕ) : C(KK R,ℝ) := ⟨fun x => (ph i).1 x,(phc i).comp continuous_subtype_val⟩
lemma grk (h : FG) : W.Gram (fk R) M := fun z => (res mk1 (gr1 h z).1).2.le.trans ((setIntegral_le_integral (gr1 h z).1 (.of_forall fun _ => sq_nonneg _)).trans (gr1 h z).2)
def wk (R) (p : KK R×KK R) := ‖p.1.1-p.2.1‖⁻¹
lemma imc {K : Type} [MetricSpace K] [MeasureSpace K] [CompactSpace K] [BorelSpace K] {f g : K → ℝ} (h : Integrable f) (k : Continuous g) : Integrable fun x => f x*g x :=
  integrableOn_univ.1 (h.integrableOn.mul_continuousOn k.continuousOn isCompact_univ)
lemma wki : Integrable (wk R) := by
  have := (res (mk2 (R:=R)) (g2i (A:=1) (B:=1) (X:=0) (fun x y n => by simp; rcases n with n|n <;> positivity) 0 0).2.1).1
  --> this : Integrable (fun x => g2 1 1 0 0 0 (v2 x) / ‖(v2 x).1 - (v2 x).2‖) volume
  have n z : g2 1 1 0 0 0 z≠0 := exp_ne_zero _
  refine (imc this (g:=fun p => (g2 1 1 0 0 0 (v2 p))⁻¹) (Continuous.inv₀ (by unfold g2 v2; fun_prop) fun _ => n _)).congr (.of_forall fun p => ?_)
  --> p : KK R × KK R
  --> ⊢ (fun x => g2 1 1 0 0 0 (v2 x) / ‖(v2 x).1 - (v2 x).2‖ * (g2 1 1 0 0 0 (v2 x))⁻¹) p = wk R p
  dsimp only; rw [div_mul_eq_mul_div,mul_inv_cancel₀ (n _),one_div]; /-> ⊢ ‖(v2 p).1 - (v2 p).2‖⁻¹ = wk R p -/ rfl
lemma twoB (g : FG) (h : FT) {f : KK R → KK R → ℝ} (hf : Continuous fun p : KK R×KK R => f p.1 p.2) {σ} (s0 : 0<σ) : W.TwoB (W.W2 (wk R) f+σ*W.T2 (fk R) M f) σ (W.C2 (fk R) f) := by
  intro n u t hu
  --> n : ℕ;  u : ℕ → ℕ;  t : ℕ → ℝ;  hu : ∀ a < n, u a < NU
  --> ⊢ 2 * ∑ a ∈ range n, t a * ∑ i ∈ range M, ∑ j ∈ range M, ga (u a) i j * W.C2 (fk R) f i j - ∑ a ∈ range n, ∑ b ∈ range n, t a * t b * (Numerics.GG 1 (u a) (u b) + Numerics.GT (u a) (u b) / σ) ≤ W.W2 (wk R) f + σ * W.T2 (fk R) M f
  unfold W.T2
  --> ⊢ … ≤ W.W2 (wk R) f + σ * (W.N2 f - ∑ i ∈ range M, ∑ j ∈ range M, W.C2 (fk R) f i j ^ 2)
  set c := W.C2 (fk R) f
  --> ⊢ 2 * ∑ a ∈ range n, t a * ∑ i ∈ range M, ∑ j ∈ range M, ga (u a) i j * c i j - … ≤ W.W2 (wk R) f + σ * (W.N2 f - ∑ i ∈ range M, ∑ j ∈ range M, c i j ^ 2)
  let G z := ∑ a∈range n, t a*gu (u a) z
  let γ i j := ∑ a∈range n, t a*ga (u a) i j
  let a i j := γ i j+σ*c i j
  let Q K := ∑ a∈range n, ∑ b∈range n, t a*t b*Numerics.GG K (u a) (u b)
  have I K (k : K<2) : HI (fun z => G z*(G z*‖z.1-z.2‖^K)) (Q K) :=
    (sn t fun a ha => fl (sn t fun b hb => fl (guu h (hu a ha) (hu b hb) k))).cg (fun _ => rfl) (by simp only [Q,Finset.mul_sum,mul_assoc])
  have J : HI (fun z => G z*AA a z) (∑ i∈range M, ∑ j∈range M, a i j*γ i j) := by
    have k i j : HI (fun z => G z*pp i j z) (γ i j) := sn t fun b hb => gup h (hu b hb) i j
    have k' := HI.sum (range M) fun i _ => HI.sum (range M) fun j _ => (k i j).mul (a i j)
    --> k' : HI (fun x => ∑ i ∈ range M, ∑ i_1 ∈ range M, a i i_1 * (G x * pp i i_1 x)) (∑ i ∈ range M, ∑ i_1 ∈ range M, a i i_1 * γ i i_1)
    exact k'.cg (fun z => by simp only [AA,Finset.mul_sum,mul_left_comm]) rfl
  have L := ((I 1 one_lt_two).add ((((I 0 two_pos).sub (J.mul 2)).add ⟨(gr2 g a).1,rfl⟩).mul σ⁻¹)).cg (g:=fun z => ‖z.1-z.2‖*G z^2+σ⁻¹*(G z-AA a z)^2) (fun z => by ring) rfl
  --> L : HI (fun z => ‖z.1 - z.2‖ * G z ^ 2 + σ⁻¹ * (G z - AA a z) ^ 2) (Q 1 + σ⁻¹ * (Q 0 - 2 * ∑ i ∈ range M, ∑ j ∈ range M, a i j * γ i j + ∫ (x : SS), AA a x ^ 2))
  have L1 := (setIntegral_le_integral (s:=Metric.closedBall 0 R ×ˢ Metric.closedBall 0 R) L.1 (.of_forall fun z => by dsimp only [Pi.zero_apply]; positivity)).trans L.2.le
  --> L1 : ∫ (x : Space × Space) in Metric.closedBall 0 R ×ˢ Metric.closedBall 0 R, ‖x.1 - x.2‖ * G x ^ 2 + σ⁻¹ * (G x - AA a x) ^ 2 ≤ Q 1 + σ⁻¹ * (Q 0 - 2 * ∑ i ∈ range M, ∑ j ∈ range M, a i j * γ i j + ∫ (x : SS), AA a x ^ 2)
  have A : HI (fun p => f p.1 p.2*AA a (v2 p)) (∑ i∈range M, ∑ j∈range M, a i j*c i j) := by
    have k i j : HI (fun p : KK R×KK R => fk R i p.1*(fk R j p.2*f p.1 p.2)) (c i j) := by
      have : Integrable fun p : KK R×KK R => fk R i p.1*(fk R j p.2*f p.1 p.2) := W.ci (by fun_prop)
      exact ⟨this,(integral_prod _ this).trans (by simp only [integral_const_mul]; /-> ⊢ ∫ (x : KK R), (fk R i) x * ∫ (a : KK R), (fk R j) a * f x a = c i j -/ rfl)⟩
    have k' := HI.sum (range M) fun i _ => HI.sum (range M) fun j _ => (k i j).mul (a i j)
    --> k' : HI (fun x => ∑ i ∈ range M, ∑ i_1 ∈ range M, a i i_1 * ((fk R i) x.1 * ((fk R i_1) x.2 * f x.1 x.2))) (∑ i ∈ range M, ∑ i_1 ∈ range M, a i i_1 * c i i_1)
    exact k'.cg (fun z => by simp only [AA,Finset.mul_sum,pp,v2,fk,ContinuousMap.coe_mk]; congr! 2; ring) rfl
  have w : HI (fun p => wk R p*f p.1 p.2^2) (W.W2 (wk R) f) := ⟨imc wki (hf.pow 2),rfl⟩
  have N : HI (fun p : KK R×KK R => f p.1 p.2^2) (W.N2 f) := ⟨W.ci (hf.pow 2),(W.N2e hf).symm⟩
  have B := (w.add (N.mul σ)).add (res mk2 L.1)
  --> B : HI (fun x => wk R x * f x.1 x.2 ^ 2 + σ * f x.1 x.2 ^ 2 + (‖(v2 x).1 - (v2 x).2‖ * G (v2 x) ^ 2 + σ⁻¹ * (G (v2 x) - AA a (v2 x)) ^ 2)) (W.W2 (wk R) f + σ * W.N2 f + ∫ (x : SS) in Metric.closedBall 0 R ×ˢ Metric.closedBall 0 R, ‖x.1 - x.2‖ * G x ^ 2 + σ⁻¹ * (G x - AA a x) ^ 2)
  have ae : ∀ᵐ z : SS, z.2≠z.1 := (Measure.ae_prod_iff_ae_ae (measurableSet_eq_fun measurable_snd measurable_fst).compl).2 (.of_forall fun x => Measure.ae_ne _ x)
  have key := integral_mono_ae (A.mul 2).1 B.1 (by
    --> ⊢ (fun x => 2 * (f x.1 x.2 * AA a (v2 x))) ≤ᵐ[volume] fun x => wk R x * f x.1 x.2 ^ 2 + σ * f x.1 x.2 ^ 2 + (‖(v2 x).1 - (v2 x).2‖ * G (v2 x) ^ 2 + σ⁻¹ * (G (v2 x) - AA a (v2 x)) ^ 2)
    filter_upwards [mk2.quasiMeasurePreserving.ae (ae_restrict_of_ae ae)] with p hp
    --> p : KK R × KK R;  hp : (v2 p).2 ≠ (v2 p).1
    --> ⊢ 2 * (f p.1 p.2 * AA a (v2 p)) ≤ wk R p * f p.1 p.2 ^ 2 + σ * f p.1 p.2 ^ 2 + (‖(v2 p).1 - (v2 p).2‖ * G (v2 p) ^ 2 + σ⁻¹ * (G (v2 p) - AA a (v2 p)) ^ 2)
    have am (s x y : ℝ) (h : 0<s) : 2*x*y ≤ s*x^2+s⁻¹*y^2 := two_mul_le_add_mul_sq h
    rw [show wk R p=‖(v2 p).1-(v2 p).2‖⁻¹ from rfl]
    --> ⊢ 2 * (f p.1 p.2 * AA a (v2 p)) ≤ ‖(v2 p).1 - (v2 p).2‖⁻¹ * f p.1 p.2 ^ 2 + σ * f p.1 p.2 ^ 2 + …
    linarith [am _ (G (v2 p)) (f p.1 p.2) (norm_pos_iff.2 (sub_ne_zero.2 hp.symm)),am σ (f p.1 p.2) (AA a (v2 p)-G (v2 p)) s0])
  --> key : ∫ (x : KK R × KK R), 2 * (f x.1 x.2 * AA a (v2 x)) ≤ ∫ (x : KK R × KK R), wk R x * f x.1 x.2 ^ 2 + σ * f x.1 x.2 ^ 2 + (‖(v2 x).1 - (v2 x).2‖ * G (v2 x) ^ 2 + σ⁻¹ * (G (v2 x) - AA a (v2 x)) ^ 2)
  rw [(A.mul 2).2,B.2] at key
  --> key : 2 * ∑ i ∈ range M, ∑ j ∈ range M, a i j * c i j ≤ W.W2 (wk R) f + σ * W.N2 f + ∫ (x : SS) in Metric.closedBall 0 R ×ˢ Metric.closedBall 0 R, ‖x.1 - x.2‖ * G x ^ 2 + σ⁻¹ * (G x - AA a x) ^ 2
  have sw (F : ℕ → ℕ → ℕ → ℝ) : ∑ a∈range n, ∑ i∈range M, ∑ j∈range M, F a i j=∑ i∈range M, ∑ j∈range M, ∑ a∈range n, F a i j := by
    rw [Finset.sum_comm]; /-> ⊢ ∑ y ∈ range M, ∑ x ∈ range n, ∑ j ∈ range M, F x y j = ∑ i ∈ range M, ∑ j ∈ range M, ∑ a ∈ range n, F a i j -/ exact Finset.sum_congr rfl fun _ _ => Finset.sum_comm
  have e1 (c : ℕ → ℕ → ℝ) : ∑ a∈range n, t a*∑ i∈range M, ∑ j∈range M, ga (u a) i j*c i j=∑ i∈range M, ∑ j∈range M, c i j*γ i j := by
    simp only [γ,Finset.mul_sum]; rw [sw]; congr! 3; /-> a✝² : x✝² ∈ range M;  a✝¹ : x✝¹ ∈ range M;  a✝ : x✝ ∈ range n  ⊢ t x✝ * (ga (u x✝) x✝² x✝¹ * c x✝² x✝¹) = c x✝² x✝¹ * (t x✝ * ga (u x✝) x✝² x✝¹) -/ ring
  have e2 : ∑ a∈range n, ∑ b∈range n, t a*t b*(Numerics.GG 1 (u a) (u b)+Numerics.GT (u a) (u b)/σ)=Q 1+σ⁻¹*(Q 0-∑ i∈range M, ∑ j∈range M, γ i j*γ i j) := by
    simp only [←e1,Q,Finset.mul_sum (range n),←Finset.sum_sub_distrib,←Finset.sum_add_distrib,Numerics.GT]
    --> ⊢ ∑ a ∈ range n, ∑ b ∈ range n, t a * t b * (Numerics.GG 1 (u a) (u b) + (Numerics.GG 0 (u a) (u b) - ∑ i ∈ range M, ∑ j ∈ range M, ga (u a) i j * ga (u b) i j) / σ) = ∑ x ∈ range n, ∑ x_1 ∈ range n, (t x * t x_1 * Numerics.GG 1 (u x) (u x_1) + σ⁻¹ * (t x * t x_1 * Numerics.GG 0 (u x) (u x_1) - t x * (t x_1 * ∑ i ∈ range M, ∑ j ∈ range M, ga (u x_1) i j * ga (u x) i j)))
    refine Finset.sum_congr rfl fun a _ => Finset.sum_congr rfl fun b _ => ?_
    --> J : HI (fun z => G z * AA a✝ z) (∑ i ∈ range M, ∑ j ∈ range M, a✝ i j * γ i j)
    --> L : HI (fun z => ‖z.1 - z.2‖ * G z ^ 2 + σ⁻¹ * (G z - AA a✝ z) ^ 2) (Q 1 + σ⁻¹ * (Q 0 - 2 * ∑ i ∈ range M, ∑ j ∈ range M, a✝ i j * γ i j + ∫ (x : SS), AA a✝ x ^ 2))
    --> L1 : ∫ (x : Space × Space) in …, ‖x.1 - x.2‖ * G x ^ 2 + σ⁻¹ * (G x - AA a✝ x) ^ 2 ≤ Q 1 + σ⁻¹ * (Q 0 - 2 * ∑ i ∈ range M, ∑ j ∈ range M, a✝ i j * γ i j + ∫ (x : SS), AA a✝ x ^ 2)
    --> A : HI (fun p => f p.1 p.2 * AA a✝ (v2 p)) (∑ i ∈ range M, ∑ j ∈ range M, a✝ i j * c i j)
    --> B : HI (fun x => … + (… + σ⁻¹ * (G (v2 x) - AA a✝ (v2 x)) ^ 2)) (W.W2 (wk R) f + σ * W.N2 f + ∫ (x : SS) in …, ‖x.1 - x.2‖ * G x ^ 2 + σ⁻¹ * (G x - AA a✝ x) ^ 2)
    --> key : 2 * ∑ i ∈ range M, ∑ j ∈ range M, a✝ i j * c i j ≤ W.W2 (wk R) f + σ * W.N2 f + ∫ (x : SS) in …, ‖x.1 - x.2‖ * G x ^ 2 + σ⁻¹ * (G x - AA a✝ x) ^ 2
    --> a : ℕ;  x✝¹ : a ∈ range n;  b : ℕ;  x✝ : b ∈ range n
    --> ⊢ … = t a * t b * Numerics.GG 1 (u a) (u b) + σ⁻¹ * (t a * t b * Numerics.GG 0 (u a) (u b) - t a * (t b * ∑ i ∈ range M, ∑ j ∈ range M, ga (u b) i j * ga (u a) i j))
    simp only [mul_comm (ga (u b) _ _)]; /-> ⊢ … = … + σ⁻¹ * (… - t a * (t b * ∑ x ∈ range M, ∑ x_1 ∈ range M, ga (u a) x x_1 * ga (u b) x x_1)) -/ ring
  have e3 : σ⁻¹*(∑ i∈range M, ∑ j∈range M, a i j^2-2*∑ i∈range M, ∑ j∈range M, a i j*γ i j+∑ i∈range M, ∑ j∈range M, γ i j*γ i j)+σ*∑ i∈range M, ∑ j∈range M, c i j^2+2*∑ i∈range M, ∑ j∈range M, c i j*γ i j=2*∑ i∈range M, ∑ j∈range M, a i j*c i j := by
    simp only [Finset.mul_sum,←Finset.sum_sub_distrib,←Finset.sum_add_distrib,a]; congr! 2; field_simp; /-> a✝¹ : x✝¹ ∈ range M;  a✝ : x✝ ∈ range M  ⊢ (γ x✝¹ x✝ + σ * c x✝¹ x✝) * (γ x✝¹ x✝ + σ * c x✝¹ x✝ - γ x✝¹ x✝ * 2) + γ x✝¹ x✝ ^ 2 + σ ^ 2 * c x✝¹ x✝ ^ 2 + σ * γ x✝¹ x✝ * c x✝¹ x✝ * 2 = σ * c x✝¹ x✝ * (γ x✝¹ x✝ + σ * c x✝¹ x✝) * 2 -/ ring
  rw [e1,e2]
  --> ⊢ 2 * ∑ i ∈ range M, ∑ j ∈ range M, c i j * γ i j - (Q 1 + σ⁻¹ * (Q 0 - ∑ i ∈ range M, ∑ j ∈ range M, γ i j * γ i j)) ≤ …
  linarith [mul_le_mul_of_nonneg_left (gr2 g a).2 (inv_pos.2 s0).le]
end TB

end
noncomputable section
open MeasureTheory Real
open Finset (range)
namespace TB
open Numerics (M dd ee n1 n2 i1 i2 c1 c2 off mi)
abbrev Y3 := Fin 3 → Space
variable {R : ℝ} {ψ : Y3 → ℝ}
def Van (R : ℝ) (h : Y3 → ℝ) := ∀ X i, X i∉Metric.closedBall 0 R → h X=0
def em (σ : Equiv.Perm (Fin 3)) (x y z : Space) : Y3 := fun i => ![x,y,z] (σ.symm i)
lemma tr (σ) {h : Y3 → ℝ} (v : Van R h) {a} (k : HI (fun p : KK R×KK R×KK R => h (em σ p.1 p.2.1 p.2.2)) a) : HI h a := by
  let e : Y3 → Space×SS := fun X => (X (σ 0),X (σ 1),X (σ 2))
  have m : MeasurePreserving e := (((MeasurePreserving.id volume).prod (volume_preserving_finTwoArrow Space)).comp (volume_preserving_piFinSuccAbove (fun _ : Fin 3 => Space) 0)).comp (volume_measurePreserving_piCongrLeft (fun _ => Space) σ).symm
  have m3 := (mk1 (R:=R)).prod (mk2 (R:=R))
  --> m3 : MeasurePreserving (Prod.map Subtype.val v2) (volume.prod volume) ((volume.restrict (Metric.closedBall 0 R)).prod (volume.restrict (Metric.closedBall 0 R ×ˢ Metric.closedBall 0 R)))
  rw [Measure.prod_restrict] at m3
  --> m3 : MeasurePreserving (Prod.map Subtype.val v2) (volume.prod volume) ((volume.prod volume).restrict (Metric.closedBall 0 R ×ˢ Metric.closedBall 0 R ×ˢ Metric.closedBall 0 R))
  have b := MeasurableEmbedding.subtype_coe (measurableSet_closedBall (x:=(0:Space)) (ε:=R))
  --> b : MeasurableEmbedding Subtype.val
  have b3 := b.prodMap (b.prodMap b)
  --> b3 : MeasurableEmbedding (Prod.map Subtype.val (Prod.map Subtype.val Subtype.val))
  let H (p : Space×SS) := h (em σ p.1 p.2.1 p.2.2)
  have z p (n : p∉Metric.closedBall 0 R ×ˢ Metric.closedBall 0 R ×ˢ Metric.closedBall 0 R) : H p=0 := by
    simp only [Set.mem_prod,not_and_or] at n
    --> n : p.1 ∉ Metric.closedBall 0 R ∨ p.2.1 ∉ Metric.closedBall 0 R ∨ p.2.2 ∉ Metric.closedBall 0 R
    rcases n with n|n|n
    --> n : p.1 ∉ Metric.closedBall 0 R
    exacts [v _ (σ 0) (by simpa [em] using n),v _ (σ 1) (by simpa [em] using n),v _ (σ 2) (by simpa [em] using n)]
  have : HI H a := ⟨IntegrableOn.integrable_of_forall_notMem_eq_zero ((m3.integrable_comp_emb b3 (g:=H)).1 k.1) z,(setIntegral_eq_integral_of_forall_compl_eq_zero z).symm.trans ((m3.integral_comp b3 H).symm.trans k.2)⟩
  refine (this.comp m).cg (fun X => congrArg h (funext fun i => ?_)) rfl
  --> X : Y3;  i : Fin 3  ⊢ X i = em σ (e X).1 (e X).2.1 (e X).2.2 i
  obtain ⟨j,rfl⟩ := σ.surjective i
  --> j : Fin 3  ⊢ X (σ j) = em σ (e X).1 (e X).2.1 (e X).2.2 (σ j)
  fin_cases j <;> simp [em,e]
@[fun_prop] lemma emc {X : Type} [TopologicalSpace X] (σ) {a b c : X → Space} (h : Continuous a) (k : Continuous b) (l : Continuous c) : Continuous fun x => em σ (a x) (b x) (c x) :=
  continuous_pi fun i => (continuous_apply (σ.symm i)).comp (f:=fun x => ![a x,b x,c x]) (by fun_prop)
lemma ik {f : Space → ℝ} (h : ∀ x∉Metric.closedBall 0 R, f x=0) : ∫ x : KK R, f x=∫ x, f x := (integral_subtype measurableSet_closedBall f).trans (setIntegral_eq_integral_of_forall_compl_eq_zero h)
lemma Pk (i) {f : Space → ℝ} (h : ∀ x∉Metric.closedBall 0 R, f x=0) : W.P (fk R) i (fun x => f x)=∫ x, (ph i).1 x*f x := ik (f:=fun x => (ph i).1 x*f x) fun x n => by simp [h x n]
def Fk (R) (ψ : Y3 → ℝ) (σ) (x y z : KK R) := ψ (em σ x y z)
structure St (R : ℝ) (ψ : Y3 → ℝ) : Prop where
  d : ContDiff ℝ 1 ψ
  v : Van R ψ
  w : ∀ u, Van R fun X => fderiv ℝ ψ X u
lemma St.ct (h : St R ψ) (σ) : W.Ct (Fk R ψ σ) := h.d.continuous.comp (by fun_prop)
def ob (ψ : Y3 → ℝ) (i : Fin 3) (X : Y3) := (∑ d, fderiv ℝ ψ X (Pi.single i (EuclideanSpace.single d 1))^2)/2-‖X i-nuP 0‖⁻¹*(7*ψ X^2)-‖X i-nuP 1‖⁻¹*ψ X^2
lemma nki (c : Space) : Integrable fun x : KK R => ‖x.1-c‖⁻¹ := by
  have := ((MemLp.restrict _ (Gr' (lG 0) c)).comp_measurePreserving (mk1 (R:=R))).integrable one_le_two
  --> this : Integrable ((fun x => ↑(lG 0) x / ‖x - c‖) ∘ Subtype.val) volume
  have n x : (lG 0).1 x≠0 := exp_ne_zero _
  refine (imc this (g:=fun x : KK R => ((lG 0).1 x)⁻¹) (((lG 0).2.1.continuous.comp continuous_subtype_val).inv₀ fun _ => n _)).congr (.of_forall fun p => ?_)
  --> p : KK R
  --> ⊢ (fun x => ((fun x => ↑(lG 0) x / ‖x - c‖) ∘ Subtype.val) x * (↑(lG 0) ↑x)⁻¹) p = (fun x => ‖↑x - c‖⁻¹) p
  dsimp only [Function.comp]; /-> ⊢ ↑(lG 0) ↑p / ‖↑p - c‖ * (↑(lG 0) ↑p)⁻¹ = ‖↑p - c‖⁻¹ -/ rw [div_mul_eq_mul_div,mul_inv_cancel₀ (n _),one_div]
lemma St.one (h : St R ψ) (o : FO) (σ) (y z : KK R) : ee*(∫ x, Fk R ψ σ x y z^2)+∑ k∈range M, (dd k-ee)*W.sl (fk R) (Fk R ψ σ) k y z^2≤∫ x : KK R, ob ψ (σ 0) (em σ x y z) := by
  let f x := ψ (em σ x y z)
  have e0 x : em σ x y z (σ 0)=x := by simp [em]
  have D x : HasFDerivAt f ((fderiv ℝ ψ (em σ x y z)).comp (ContinuousLinearMap.single ℝ (fun _ => Space) (σ 0))) x := by
    refine (h.d.differentiable one_ne_zero _).hasFDerivAt.comp x ?_
    --> ⊢ HasFDerivAt (fun x => em σ x ↑y ↑z) (ContinuousLinearMap.single ℝ (fun x => Space) (σ 0)) x
    refine ((ContinuousLinearMap.single ℝ (fun _ => Space) (σ 0)).hasFDerivAt.add_const (em σ 0 y z)).congr_of_eventuallyEq (.of_forall fun x => funext fun i => ?_)
    --> i : Fin 3  ⊢ (fun x => em σ x ↑y ↑z) x i = (fun x => … x + em σ 0 ↑y ↑z) x i
    obtain ⟨j,rfl⟩ := σ.surjective i
    --> j : Fin 3  ⊢ (fun x => em σ x ↑y ↑z) x (σ j) = … x (σ j)
    fin_cases j <;> simp [em]
  --> D : ∀ (x : Space), HasFDerivAt f (fderiv ℝ ψ (em σ x ↑y ↑z) ∘SL ContinuousLinearMap.single ℝ (fun x => Space) (σ 0)) x
  have De x d : fderiv ℝ f x (ev d)=fderiv ℝ ψ (em σ x y z) (Pi.single (σ 0) (EuclideanSpace.single d 1)) := by rw [(D x).fderiv]; /-> ⊢ (fderiv ℝ ψ (em σ x ↑y ↑z) ∘SL ContinuousLinearMap.single ℝ (fun x => Space) (σ 0)) (ev d) = … -/ rfl
  have V {g} (v : Van R g) x (n : x∉Metric.closedBall 0 R) : g (em σ x y z)=0 := v _ (σ 0) (by rwa [e0])
  have S {g} (v : Van R g) := HasCompactSupport.intro (isCompact_closedBall (0:Space) R) (V v)
  --> S : ∀ {g : Y3 → ℝ}, Van R g → HasCompactSupport fun x => g (em σ x ↑y ↑z)
  have c : Continuous f := h.d.continuous.comp (by fun_prop)
  have cd := h.d.continuous_fderiv one_ne_zero
  --> cd : Continuous (fderiv ℝ ψ)
  have l : LL f := c.memLp_of_hasCompactSupport (S h.v)
  have ld d : LL fun x => fderiv ℝ f x (ev d) := by
    simp only [De]; /-> ⊢ LL fun x => (fderiv ℝ ψ (em σ x ↑y ↑z)) (Pi.single (σ 0) (EuclideanSpace.single d 1)) -/ exact Continuous.memLp_of_hasCompactSupport ((cd.comp (by fun_prop)).clm_apply continuous_const) (S (h.w _))
  let F : GG := ⟨f,fun x => (D x).differentiableAt,l,c.bounded_above_of_compact_support (S h.v),ld⟩
  have I {a b : Space → ℝ} (h : LL a) (k : LL b) : HI (fun x => a x*b x) (∫ x, a x*b x) := ⟨MemLp.integrable_mul h k,rfl⟩
  have J := ((((HI.sum Finset.univ fun d _ => I (ld d) (ld d)).mul (1/2)).sub ((I l (Gr' F (nuP 0))).mul 7)).sub (I l (Gr' F (nuP 1)))).cg (g:=fun x => ob ψ (σ 0) (em σ x y z)) (fun x => by simp only [De,ob,e0,←sq]; simp only [F,f]; ring) rfl
  --> J : HI (fun x => ob ψ (σ 0) (em σ x ↑y ↑z)) (((1 / 2 * ∑ i, ∫ (x : Space), (fderiv ℝ f x) (ev i) * (fderiv ℝ f x) (ev i)) - 7 * ∫ (x : Space), f x * (↑F x / ‖x - nuP 0‖)) - ∫ (x : Space), f x * (↑F x / ‖x - nuP 1‖))
  rw [ik (f:=fun x => ob ψ (σ 0) (em σ x y z)) (fun x n => by simp [ob,V h.v x n,fun u => V (h.w u) x n]),J.2]
  --> ⊢ … ≤ ((1 / 2 * ∑ i, ∫ (x : Space), (fderiv ℝ f x) (ev i) * (fderiv ℝ f x) (ev i)) - 7 * ∫ (x : Space), f x * (↑F x / ‖x - nuP 0‖)) - ∫ (x : Space), f x * (↑F x / ‖x - nuP 1‖)
  have e1 : ∫ x, Fk R ψ σ x y z^2=∫ x, f x*f x := by simp only [sq]; /-> ⊢ ∫ (x : KK R), Fk R ψ σ x y z * Fk R ψ σ x y z = ∫ (x : Space), f x * f x -/ exact ik (f:=fun x => f x*f x) fun x n => by simp [f,V h.v x n]
  have e2 k : W.sl (fk R) (Fk R ψ σ) k y z=∫ x, (ph k).1 x*f x := Pk k (V h.v)
  have := oneb o F
  --> this : (ee * ∫ (x : Space), ↑F x * ↑F x) + ∑ k ∈ range M, (dd k - ee) * (∫ (x : Space), ↑(ph k) x * ↑F x) ^ 2 ≤ (Gk ↑F ↑F / 2 - 7 * ∫ (x : Space), ↑F x * (↑F x / ‖x - nuP 0‖)) - ∫ (x : Space), ↑F x * (↑F x / ‖x - nuP 1‖)
  simp only [e1,e2,Gk,F] at this ⊢; linarith
lemma St.n3 (h : St R ψ) (σ) : HI (fun X => ψ X^2) (W.N3 (Fk R ψ σ)) := by
  have c := h.ct σ; unfold W.Ct at c
  --> c : Continuous fun p => Fk R ψ σ p.1 p.2.1 p.2.2
  have I : Integrable fun p : KK R×KK R×KK R => Fk R ψ σ p.1 p.2.1 p.2.2^2 := W.ci (c.pow 2)
  refine tr (R:=R) σ (fun X i n => by simp [h.v X i n]) ⟨I,(integral_prod _ I).trans ?_⟩
  --> ⊢ ∫ (x : KK R) (y : KK R × KK R), Fk R ψ σ (x, y).1 (x, y).2.1 (x, y).2.2 ^ 2 = W.N3 (Fk R ψ σ)
  unfold W.N3; congr 1; ext x; /-> x : KK R  ⊢ ∫ (y : KK R × KK R), Fk R ψ σ (x, y).1 (x, y).2.1 (x, y).2.2 ^ 2 = W.N2 (Fk R ψ σ x) -/ exact (W.N2e (f:=Fk R ψ σ x) (by fun_prop)).symm
lemma St.part (h : St R ψ) (o : FO) (σ : Equiv.Perm (Fin 3)) : ∃ a, HI (fun X => ob ψ (σ 0) X+‖X (σ 1)-X (σ 2)‖⁻¹*ψ X^2-ee*ψ X^2) a ∧ (∫ x, W.W2 (wk R) (Fk R ψ σ x))+∑ k∈range M, (dd k-ee)*W.N2 (W.sl (fk R) (Fk R ψ σ) k)≤a := by
  have c : Continuous fun p : KK R×KK R×KK R => Fk R ψ σ p.1 p.2.1 p.2.2^2 := Continuous.pow (h.ct σ) 2
  have I : Integrable fun p : KK R×KK R×KK R => ob ψ (σ 0) (em σ p.1 p.2.1 p.2.2) := by
    simp only [ob,show ∀ x y z, em σ x y z (σ 0)=x by simp [em]]
    --> ⊢ Integrable (fun p => (∑ d, (fderiv ℝ ψ (em σ ↑p.1 ↑p.2.1 ↑p.2.2)) (Pi.single (σ 0) (EuclideanSpace.single d 1)) ^ 2) / 2 - ‖↑p.1 - nuP 0‖⁻¹ * (7 * ψ (em σ ↑p.1 ↑p.2.1 ↑p.2.2) ^ 2) - ‖↑p.1 - nuP 1‖⁻¹ * ψ (em σ ↑p.1 ↑p.2.1 ↑p.2.2) ^ 2) volume
    exact ((W.ci ((continuous_finset_sum _ fun d _ => (((h.d.continuous_fderiv one_ne_zero).comp (by fun_prop)).clm_apply continuous_const).pow 2).div_const 2)).sub (imc (K:=KK R×KK R×KK R) ((nki _).comp_fst _) (continuous_const.mul c))).sub (imc (K:=KK R×KK R×KK R) ((nki _).comp_fst _) c)
  have J := imc (K:=KK R×KK R×KK R) (wki.comp_snd _) c
  --> J : Integrable (fun x => wk R x.2 * Fk R ψ σ x.1 x.2.1 x.2.2 ^ 2) volume
  have N := W.ci c
  --> N : Integrable (fun p => Fk R ψ σ p.1 p.2.1 p.2.2 ^ 2) volume
  refine ⟨_,tr (R:=R) σ (fun X i n => by simp [ob,h.v X i n,fun u => h.w u X i n]) (((HI.add ⟨I,integral_prod_symm _ I⟩ ⟨J,integral_prod _ J⟩).sub (HI.mul ⟨N,integral_prod_symm _ N⟩ ee)).cg (fun p => by simp [Fk,wk,em]) rfl),?_⟩
  --> ⊢ … ≤ ((∫ (y : KK R × KK R) (x : KK R), ob ψ (σ 0) (em σ ↑(x, y).1 ↑(x, y).2.1 ↑(x, y).2.2)) + ∫ (x : KK R) (y : KK R × KK R), wk R (x, y).2 * Fk R ψ σ (x, y).1 (x, y).2.1 (x, y).2.2 ^ 2) - ee * ∫ (y : KK R × KK R) (x : KK R), Fk R ψ σ (x, y).1 (x, y).2.1 (x, y).2.2 ^ 2
  have L := (HI.mul ⟨N.integral_prod_right,rfl⟩ ee).add (HI.sum (range M) fun k _ => HI.mul (f:=fun p : KK R×KK R => W.sl (fk R) (Fk R ψ σ) k p.1 p.2^2) ⟨W.ci (((h.ct σ).s (fk R) k).pow 2),(W.N2e ((h.ct σ).s (fk R) k)).symm⟩ (dd k-ee))
  --> L : HI (fun x => (ee * ∫ (x_1 : KK R), Fk R ψ σ (x_1, x).1 (x_1, x).2.1 (x_1, x).2.2 ^ 2) + ∑ i ∈ range M, (dd i - ee) * W.sl (fk R) (Fk R ψ σ) i x.1 x.2 ^ 2) ((ee * ∫ (x : KK R × KK R) (x_1 : KK R), Fk R ψ σ (x_1, x).1 (x_1, x).2.1 (x_1, x).2.2 ^ 2) + ∑ i ∈ range M, (dd i - ee) * W.N2 (W.sl (fk R) (Fk R ψ σ) i))
  have := integral_mono L.1 I.integral_prod_right fun p => h.one o σ p.1 p.2
  --> this : ∫ (x : KK R × KK R), (ee * ∫ (x_1 : KK R), Fk R ψ σ (x_1, x).1 (x_1, x).2.1 (x_1, x).2.2 ^ 2) + ∑ i ∈ range M, (dd i - ee) * W.sl (fk R) (Fk R ψ σ) i x.1 x.2 ^ 2 ≤ ∫ (x : KK R × KK R) (x_1 : KK R), ob ψ (σ 0) (em σ ↑(x_1, x).1 ↑(x_1, x).2.1 ↑(x_1, x).2.2)
  rw [L.2] at this; simp only [W.W2] at this ⊢; linarith
def rf (θ : ℝ) (r : Space) : Space := rotateAboutZ θ !₂[r 0,-r 1,r 2]
lemma rfi (θ) (f : Space → ℝ) : ∫ x, f (rf θ x)=∫ x, f x := by
  let L : Space →ₗᵢ[ℝ] Space := ⟨⟨⟨rf θ,fun x y => by ext i; fin_cases i <;> simp [rf,rotateAboutZ] <;> ring⟩,fun c x => by ext i; fin_cases i <;> simp [rf,rotateAboutZ] <;> ring⟩,fun x => by
    --> x : Space  ⊢ ‖{ toFun := rf θ, map_add' := ⋯, map_smul' := ⋯ } x‖ = ‖x‖
    rw [nrm,nrm]; congr 1; simp [Fin.sum_univ_three,rf,rotateAboutZ]; /-> ⊢ (cos θ * x.ofLp 0 + sin θ * x.ofLp 1) ^ 2 + (sin θ * x.ofLp 0 + -(cos θ * x.ofLp 1)) ^ 2 = x.ofLp 0 ^ 2 + x.ofLp 1 ^ 2 -/ linear_combination (x 0^2+x 1^2)*sin_sq_add_cos_sq θ⟩
  exact MeasureTheory.integral_comp (L.toLinearIsometryEquiv rfl) f
def Od (ψ : Y3 → ℝ) := ∀ θ X, ψ (rf θ ∘ X)= -ψ X
lemma od (b : ∃ B, ∀ X, ‖ψ X‖≤B) (h : HasAxialMomentum 0 ψ) (k : HasSign (fun r => !₂[r 0,-r 1,r 2]) (-1) ψ) : Od ψ := by
  intro θ X
  --> θ : ℝ;  X : Fin 3 → Space  ⊢ ψ (rf θ ∘ X) = -ψ X
  obtain ⟨B,b⟩ := b
  --> B : ℝ;  b : ∀ (X : Y3), ‖ψ X‖ ≤ B
  let r (X : Y3) := rotateAboutZ θ ∘ X
  have s X : ψ (r (r X))=2*ψ (r X)-ψ X := by
    have e : rotateAboutZ (-θ) ∘ r X=X := by
      have := sin_sq_add_cos_sq θ
      --> this : sin θ ^ 2 + cos θ ^ 2 = 1
      ext i d; /-> i d : Fin 3  ⊢ ((rotateAboutZ (-θ) ∘ r X) i).ofLp d = (X i).ofLp d -/ fin_cases d <;> simp [r,rotateAboutZ] <;> grind
    have := h θ (r X); rw [e] at this; simp at this; /-> this : ψ (rotateAboutZ θ ∘ r X) + ψ X = 2 * ψ (r X) -/ exact eq_sub_of_add_eq this
  have t (n : ℕ) : ∀ X, ψ (r^[n] X)=ψ X+n*(ψ (r X)-ψ X) := by
    induction n with
    --> ⊢ ∀ (X : Y3), ψ (r^[0] X) = ψ X + ↑0 * (ψ (r X) - ψ X)
    | zero => simp
    --> i : ∀ (X : Y3), ψ (r^[n] X) = ψ X + ↑n * (ψ (r X) - ψ X)
    --> ⊢ ∀ (X : Y3), ψ (r^[n + 1] X) = ψ X + ↑(n + 1) * (ψ (r X) - ψ X)
    | succ n i => intro X; rw [Function.iterate_succ_apply,i,s]; push_cast; /-> X : Y3  ⊢ ψ (r X) + ↑n * (2 * ψ (r X) - ψ X - ψ (r X)) = ψ X + (↑n + 1) * (ψ (r X) - ψ X) -/ ring
  have u X : ψ (r X)=ψ X := by
    by_contra c
    --> c : ¬ψ (r X) = ψ X  ⊢ False
    obtain ⟨n,hn⟩ := exists_lt_nsmul (norm_pos_iff.2 (sub_ne_zero.2 c)) (B+B)
    --> n : ℕ;  hn : B + B < n • ‖ψ (r X) - ψ X‖
    have := norm_sub_le_of_le (b (r^[n] X)) (b X)
    --> this : ‖ψ (r^[n] X) - ψ X‖ ≤ B + B
    rw [t] at this; simp at this hn; /-> this : ↑n * |ψ (r X) - ψ X| ≤ B + B;  hn : B + B < ↑n * |ψ (r X) - ψ X| -/ linarith
  exact (u _).trans ((k X).trans (by ring))
def s2 (ψ : Y3 → ℝ) (σ j k x) := ∫ y, (ph j).1 y*∫ z, (ph k).1 z*ψ (em σ x y z)
def Mp (θ i j) := ∀ x, (ph j).1 (rf θ x)=(ph i).1 x
lemma s2r (h : Od ψ) (σ) {θ j k j' k'} (a : Mp θ j j') (b : Mp θ k k') (x) : s2 ψ σ j' k' (rf θ x)= -s2 ψ σ j k x := by
  unfold s2; rw [←rfi θ,←integral_neg]; congr 1; ext y
  --> y : Space
  --> ⊢ ↑(ph j') (rf θ y) * ∫ (z : Space), ↑(ph k') z * ψ (em σ (rf θ x) (rf θ y) z) = -(↑(ph j) y * ∫ (z : Space), ↑(ph k) z * ψ (em σ x y z))
  rw [a,←rfi θ,←mul_neg,←integral_neg]; congr 2; ext z
  --> z : Space  ⊢ ↑(ph k') (rf θ z) * ψ (em σ (rf θ x) (rf θ y) (rf θ z)) = -(↑(ph k) z * ψ (em σ x y z))
  rw [b,←mul_neg,←h θ]; congr 2; funext i; simp only [em,Function.comp]; generalize σ.symm i=j; /-> a : Mp θ j✝ j';  i j : Fin 3  ⊢ ![rf θ x, rf θ y, rf θ z] j = rf θ (![x, y, z] j) -/ fin_cases j <;> rfl
lemma St.c2 (h : St R ψ) (σ j k x) : W.C2 (fk R) (Fk R ψ σ x) j k=s2 ψ σ j k x := by
  have e (y : Space) := Pk (R:=R) k (f:=fun z => ψ (em σ x y z)) fun z n => h.v _ (σ 2) (by simpa [em] using n)
  --> e : ∀ (y : Space), (W.P (fk R) k fun x_1 => ψ (em σ (↑x) y ↑x_1)) = ∫ (x_1 : Space), ↑(ph k) x_1 * ψ (em σ (↑x) y x_1)
  simp only [W.C2,Fk,e]
  --> ⊢ (W.P (fk R) j fun x_1 => ∫ (x_2 : Space), ↑(ph k) x_2 * ψ (em σ (↑x) (↑x_1) x_2)) = s2 ψ σ j k ↑x
  exact Pk j (f:=fun y => ∫ z, (ph k).1 z*ψ (em σ x y z)) fun y n => by simp [fun z => h.v (em σ x y z) (σ 1) (by simpa [em] using n)]
lemma St.ccm (h : St R ψ) (o : Od ψ) (σ) {θ i j k i' j' k'} (a : Mp θ i i') (b : Mp θ j j') (c : Mp θ k k') : W.cc (fk R) (Fk R ψ σ) i' j' k'= -W.cc (fk R) (Fk R ψ σ) i j k := by
  have e i j k := Pk (R:=R) i (f:=s2 ψ σ j k) fun x n => by simp [s2,fun y z => h.v (em σ x y z) (σ 0) (by simpa [em] using n)]
  --> e : ∀ (i j k : ℕ), (W.P (fk R) i fun x => s2 ψ σ j k ↑x) = ∫ (x : Space), ↑(ph i) x * s2 ψ σ j k x
  simp only [W.cce _ (h.ct σ),h.c2,e]
  --> ⊢ ∫ (x : Space), ↑(ph i') x * s2 ψ σ j' k' x = -∫ (x : Space), ↑(ph i) x * s2 ψ σ j k x
  rw [←rfi θ]; /-> ⊢ ∫ (x : Space), ↑(ph i') (rf θ x) * s2 ψ σ j' k' (rf θ x) = -∫ (x : Space), ↑(ph i) x * s2 ψ σ j k x -/ simp only [a _,s2r o σ b c,mul_neg,integral_neg]
structure FB : Prop where
  a : ∀ k<5, n2 k=1 ∧ i2 k 0=k
  b : ∀ k<3, ∀ t<n1 k, off (i1 k t) 0=0
  c : ∀ k<4, ∀ t<n1 k, off (i1 k t) 1=0
  d : n1 4=n1 3 ∧ c2 4 0=c2 3 0 ∧ dd 4=dd 3
  e : ∀ t<n1 3, c1 4 t=c1 3 t ∧ Numerics.cl (i1 4 t)=Numerics.cl (i1 3 t) ∧ Numerics.nuc (i1 4 t)=Numerics.nuc (i1 3 t) ∧ off (i1 4 t) 0=off (i1 3 t) 1 ∧ off (i1 4 t) 1=off (i1 3 t) 0 ∧ off (i1 4 t) 2=off (i1 3 t) 2
lemma FB.pe (h : FB) {k} (l : k<5) (x) : (ph k).1 x=c2 k 0*∑ t∈range (n1 k), c1 k t*lb (i1 k t) x := by simp [phe,h.a k l]
lemma FB.ax (h : FB) (θ) {k} (l : k<3) : Mp θ k k := fun x => by
  --> ⊢ ↑(ph k) (rf θ x) = ↑(ph k) x
  simp only [h.pe (k:=k) (by omega),lb]; congr! 5 with t ht
  --> t : ℕ;  ht : t ∈ range (n1 k)  ⊢ R2 (Numerics.ctr (i1 k t)) (rf θ x) = R2 (Numerics.ctr (i1 k t)) x
  rw [Finset.mem_range] at ht
  --> ht : t < n1 k
  simp [R2,Fin.sum_univ_three,Numerics.ctr,Numerics.pos,rf,rotateAboutZ,h.b k l t ht,h.c k (by omega) t ht]; linear_combination (x 0^2+x 1^2)*sin_sq_add_cos_sq θ
lemma FB.my (h : FB) {k} (l : k<4) : Mp 0 k k := fun x => by
  --> ⊢ ↑(ph k) (rf 0 x) = ↑(ph k) x
  simp only [h.pe (k:=k) (by omega),lb]; congr! 5 with t ht
  --> t : ℕ;  ht : t ∈ range (n1 k)  ⊢ R2 (Numerics.ctr (i1 k t)) (rf 0 x) = R2 (Numerics.ctr (i1 k t)) x
  simp [R2,Fin.sum_univ_three,Numerics.ctr,Numerics.pos,rf,rotateAboutZ,h.c k l t (Finset.mem_range.1 ht)]
lemma FB.mx (h : FB) {k} (l : k<5) : Mp (π/2) k (mi k) := by
  by_cases c : k<3
  --> c : k < 3
  · simpa [mi,c] using h.ax _ c
  --> c : ¬k < 3
  have : Mp (π/2) 3 4 := fun x => by
    --> x : Space  ⊢ ↑(ph 4) (rf (π / 2) x) = ↑(ph 3) x
    rw [h.pe (by omega),h.pe (by omega),h.d.1,h.d.2.1]; congr 1; refine Finset.sum_congr rfl fun t ht => ?_
    --> t : ℕ;  ht : t ∈ range (n1 3)  ⊢ c1 4 t * lb (i1 4 t) (rf (π / 2) x) = c1 3 t * lb (i1 3 t) x
    have e := h.e t (Finset.mem_range.1 ht)
    --> e : c1 4 t = c1 3 t ∧ Numerics.cl (i1 4 t) = Numerics.cl (i1 3 t) ∧ Numerics.nuc (i1 4 t) = Numerics.nuc (i1 3 t) ∧ off (i1 4 t) 0 = off (i1 3 t) 1 ∧ off (i1 4 t) 1 = off (i1 3 t) 0 ∧ off (i1 4 t) 2 = off (i1 3 t) 2
    simp only [lb,Numerics.al,e]; congr 3
    --> ⊢ R2 (Numerics.ctr (i1 4 t)) (rf (π / 2) x) = R2 (Numerics.ctr (i1 3 t)) x
    simp [R2,Fin.sum_univ_three,Numerics.ctr,Numerics.pos,rf,rotateAboutZ,e]; /-> ⊢ (x.ofLp 1 - off (i1 3 t) 1) ^ 2 + (x.ofLp 0 - off (i1 3 t) 0) ^ 2 = (x.ofLp 0 - off (i1 3 t) 0) ^ 2 + (x.ofLp 1 - off (i1 3 t) 1) ^ 2 -/ ring
  obtain rfl|rfl : k=3 ∨ k=4 := by omega
  --> ⊢ Mp (π / 2) 3 (mi 3)
  · exact this
  --> ⊢ Mp (π / 2) 4 (mi 4)
  · intro x; refine (this _).symm.trans (congrArg _ ?_); ext i; /-> x : Space;  i : Fin 3  ⊢ (rf (π / 2) (rf (π / 2) x)).ofLp i = x.ofLp i -/ fin_cases i <;> simp [rf,rotateAboutZ]
lemma St.z (h : St R ψ) (o : Od ψ) (b : FB) (σ) {j k} (hj : j<3) (hk : k<3) (x) : W.C2 (fk R) (Fk R ψ σ x) j k=0 := by
  rw [h.c2]
  --> ⊢ s2 ψ σ j k ↑x = 0
  let z : ℂ := ⟨x.1 0,x.1 1⟩
  have c : ‖z‖*cos z.arg=x.1 0 := Complex.norm_mul_cos_arg z
  have s : ‖z‖*sin z.arg=x.1 1 := Complex.norm_mul_sin_arg z
  have e : rf (2*z.arg) x=x := by
    have := sin_sq_add_cos_sq z.arg
    --> this : sin z.arg ^ 2 + cos z.arg ^ 2 = 1
    ext i; /-> i : Fin 3  ⊢ (rf (2 * z.arg) ↑x).ofLp i = (↑x).ofLp i -/ fin_cases i <;> simp [rf,rotateAboutZ,sin_two_mul,cos_two_mul] <;> grind
  have := s2r o σ (b.ax (2*z.arg) hj) (b.ax _ hk) x
  --> this : s2 ψ σ j k (rf (2 * z.arg) ↑x) = -s2 ψ σ j k ↑x
  rw [e] at this; /-> this : s2 ψ σ j k ↑x = -s2 ψ σ j k ↑x -/ linarith
open Numerics (sQ sig EL thr bet tau ga GT nv lw look psd ni TT YY Pn NU)
lemma lower {s} (b : FB) (o : FO) (ft : FT) (m : 5≤M ∧ 0<NU) (q : 0<sQ s ∧ 3*sQ s≤3*ee-EL s ∧ EL s<thr s)
  (sg : ∀ i<M, 0<sig s i ∧ sig s i+2*sQ s≤dd i+2*ee-EL s) (b1 : ∀ i<M, ∀ j<M, i=0 ∧ j=0 ∨ 0<bet s i j)
  (b2 : 0≤bet s 0 0+2*tau s*ga 0 0 0-tau s^2*(Numerics.GG 1 0 0+GT 0 0/sQ s+∑ i∈range M, ∑ j∈range M, if i=0 ∧ j=0 then 0 else ga 0 i j^2/bet s i j)) (fi : W.FI s)
  (h1 : ∀ v<nv s, lw s v 0<M ∧ lw s v 1<M ∧ lw s v 2<M ∧ dd (lw s v 0)+dd (lw s v 1)+dd (lw s v 2)<thr s)
  (h2 : ∀ i<M, ∀ j<M, ∀ k<M, thr s≤dd i+dd j+dd k ∨ (s=1 ∧ (i<3 ∧ j<3 ∨ j<3 ∧ k<3 ∨ k<3 ∧ i<3)) ∨ ∑ v∈range (nv s), look s i j k v=1)
  (h3 : psd (nv s) fun v w => (if v=w then dd (lw s v 0)+dd (lw s v 1)+dd (lw s v 2)-EL s else 0)+∑ p∈range 3, ∑ a∈range (ni s), TT s p a v*YY w s p a+1000000000000*Pn s (lw s v 0) (lw s v 1) (lw s v 2) w)
  (st : (molecule 3 2 nuclei).IsState ψ) (ps : PureSpin 2 ψ) (sy : s=1 → Od ψ) : EL s+5≤(molecule 3 2 nuclei).energy ψ := by
  obtain ⟨d,cs,pa,n⟩ := st
  --> d : ContDiff ℝ (↑⊤) ψ;  cs : HasCompactSupport ψ;  pa : (molecule 3 2 nuclei).Allowed ψ
  --> n : ∫ (x : Fin 3 → Space), ψ x ^ 2 = 1
  obtain ⟨R,hR⟩ := cs.isCompact.isBounded.exists_norm_le
  --> R : ℝ;  hR : ∀ x ∈ tsupport ψ, ‖x‖ ≤ R
  have v (X : Y3) i (n : X i∉Metric.closedBall 0 R) : X∉tsupport ψ := fun k => n (by simpa using (norm_le_pi_norm X i).trans (hR X k))
  have h : St R ψ := ⟨d.of_le (by simp),fun X i n => image_eq_zero_of_notMem_tsupport (v X i n),fun u X i n => by simp [fderiv_of_notMem_tsupport ℝ (v X i n)]⟩
  let ρ : Equiv.Perm (Fin 3) := ⟨![1,2,0],![2,0,1],by decide,by decide⟩
  obtain ⟨a0,I0,l0⟩ := h.part o 1
  --> a0 : ℝ;  I0 : HI (fun X => ob ψ (1 0) X + ‖X (1 1) - X (1 2)‖⁻¹ * ψ X ^ 2 - ee * ψ X ^ 2) a0
  --> l0 : (∫ (x : KK R), W.W2 (wk R) (Fk R ψ 1 x)) + ∑ k ∈ range M, (dd k - ee) * W.N2 (W.sl (fk R) (Fk R ψ 1) k) ≤ a0
  obtain ⟨a1,I1,l1⟩ := h.part o ρ
  --> a1 : ℝ;  I1 : HI (fun X => ob ψ (ρ 0) X + ‖X (ρ 1) - X (ρ 2)‖⁻¹ * ψ X ^ 2 - ee * ψ X ^ 2) a1
  --> l1 : (∫ (x : KK R), W.W2 (wk R) (Fk R ψ ρ x)) + ∑ k ∈ range M, (dd k - ee) * W.N2 (W.sl (fk R) (Fk R ψ ρ) k) ≤ a1
  obtain ⟨a2,I2,l2⟩ := h.part o ρ.symm
  --> a2 : ℝ
  --> I2 : HI (fun X => ob ψ ((Equiv.symm ρ) 0) X + ‖X ((Equiv.symm ρ) 1) - X ((Equiv.symm ρ) 2)‖⁻¹ * ψ X ^ 2 - ee * ψ X ^ 2) a2
  --> l2 : (∫ (x : KK R), W.W2 (wk R) (Fk R ψ (Equiv.symm ρ) x)) + ∑ k ∈ range M, (dd k - ee) * W.N2 (W.sl (fk R) (Fk R ψ (Equiv.symm ρ)) k) ≤ a2
  have N := h.n3 1
  --> N : HI (fun X => ψ X ^ 2) (W.N3 (Fk R ψ 1))
  have ct := h.ct 1
  --> ct : W.Ct (Fk R ψ 1)
  set F := Fk R ψ 1
  have r1 : Fk R ψ ρ=W.rot F := by funext x y z; /-> x y z : KK R  ⊢ Fk R ψ ρ x y z = W.rot F x y z -/ exact congrArg ψ (by funext i; /-> i : Fin 3  ⊢ em ρ (↑x) (↑y) (↑z) i = em 1 (↑z) (↑x) (↑y) i -/ fin_cases i <;> rfl)
  have r2 : Fk R ψ ρ.symm=W.rot (W.rot F) := by funext x y z; /-> x y z : KK R  ⊢ Fk R ψ (Equiv.symm ρ) x y z = W.rot (W.rot F) x y z -/ exact congrArg ψ (by funext i; /-> i : Fin 3  ⊢ em (Equiv.symm ρ) (↑x) (↑y) (↑z) i = em 1 (↑y) (↑z) (↑x) i -/ fin_cases i <;> rfl)
  rw [r1] at l1; rw [r2] at l2
  --> l2 : (∫ (x : KK R), W.W2 (wk R) (W.rot (W.rot F) x)) + ∑ k ∈ range M, (dd k - ee) * W.N2 (W.sl (fk R) (W.rot (W.rot F)) k) ≤ a2
  --> l1 : (∫ (x : KK R), W.W2 (wk R) (W.rot F x)) + ∑ k ∈ range M, (dd k - ee) * W.N2 (W.sl (fk R) (W.rot F) k) ≤ a1
  have en : (molecule 3 2 nuclei).energy ψ=a0+a1+a2+(3*ee+5)*1 := by
    refine ((((I0.add I1).add I2).add (HI.mul ⟨N.1,n⟩ (3*ee+5))).cg (fun X => ?_) rfl).2
    --> X : Y3
    --> ⊢ kinetic (molecule 3 2 nuclei).mass ψ X + (molecule 3 2 nuclei).potential X * ψ X ^ 2 = ob ψ (1 0) X + ‖X (1 1) - X (1 2)‖⁻¹ * ψ X ^ 2 - ee * ψ X ^ 2 + (ob ψ (ρ 0) X + ‖X (ρ 1) - X (ρ 2)‖⁻¹ * ψ X ^ 2 - ee * ψ X ^ 2) + (ob ψ ((Equiv.symm ρ) 0) X + ‖X ((Equiv.symm ρ) 1) - X ((Equiv.symm ρ) 2)‖⁻¹ * ψ X ^ 2 - ee * ψ X ^ 2) + (3 * ee + 5) * ψ X ^ 2
    have nr : nuclearRepulsion nuclei=5 := by
      simp [nuclearRepulsion,nuclei,nrm,Fin.sum_univ_three,sqrt_sq_eq_abs]; /-> ⊢ 7 / |-0.175 - 1.225| = 5 -/ norm_num
    have nu : nuclei=[(7,nuP 0),(1,nuP 1)] := by
      simp only [nuclei,List.cons.injEq,Prod.mk.injEq,true_and,and_true]
      --> ⊢ !₂[0, 0, -0.175] = nuP 0 ∧ !₂[0, 0, 1.225] = nuP 1
      constructor <;> ext i <;> fin_cases i <;> norm_num [nuP,Numerics.pos]
    simp only [molecule,nr,kinetic,ob,coulomb,Fin.sum_univ_three,show Finset.Iio (0:Fin 3)=∅ by decide,show Finset.Iio (1:Fin 3)={0} by decide,show Finset.Iio (2:Fin 3)={0,1} by decide]
    simp [nu,ρ,norm_sub_rev (X 1) (X 2),norm_sub_rev (X 0) (X 1)]; ring
  have cv (X : Y3) : ψ X=ψ ![X 0,X 1,X 2] := congrArg ψ (by funext i; /-> X : Y3;  i : Fin 3  ⊢ X i = ![X 0, X 1, X 2] i -/ fin_cases i <;> rfl)
  have p1 (x y z : KK R) : F y x z= -F x y z := (cv _).symm.trans (pa 0 1 (by decide) (by decide) ![x,y,z])
  have p2 (x y z : KK R) : F x y z+F z x y+F y z x=0 := by
    have := ps 2 le_rfl ![x,y,z]
    --> this : ψ ![↑x, ↑y, ↑z] = ∑ i with ↑i < 2, ψ (![↑x, ↑y, ↑z] ∘ ⇑(Equiv.swap i 2))
    rw [show Finset.univ.filter (fun i : Fin 3 => i.val<2)={0,1} by decide,Finset.sum_pair (by decide),cv (_ ∘ _),cv (_ ∘ _)] at this
    --> this : ψ ![↑x, ↑y, ↑z] = ψ ![(![↑x, ↑y, ↑z] ∘ ⇑(Equiv.swap 0 2)) 0, (![↑x, ↑y, ↑z] ∘ ⇑(Equiv.swap 0 2)) 1, (![↑x, ↑y, ↑z] ∘ ⇑(Equiv.swap 0 2)) 2] + ψ ![(![↑x, ↑y, ↑z] ∘ ⇑(Equiv.swap 1 2)) 0, (![↑x, ↑y, ↑z] ∘ ⇑(Equiv.swap 1 2)) 1, (![↑x, ↑y, ↑z] ∘ ⇑(Equiv.swap 1 2)) 2]
    change F x y z=F z y x+F x z y at this
    linarith [p1 z y x,p1 x z y]
  have cr := W.ccr (fk R) ct
  --> cr : ∀ (i j k : ℕ), W.cc (fk R) (W.rot F) j k i = W.cc (fk R) F i j k
  have cr2 i j k := (W.ccr (fk R) ct.r j k i).trans (cr i j k)
  --> cr2 : ∀ (i j k : ℕ), W.cc (fk R) (W.rot (W.rot F)) k i j = W.cc (fk R) F i j k
  have T {G} (c : W.Ct G) k (l : k<M) := twoB o.1 ft (c.s (fk R) k) (sg k l).1
  --> T : ∀ {G : KK R → KK R → KK R → ℝ}, W.Ct G → ∀ k < M, W.TwoB (W.W2 (wk R) (W.sl (fk R) G k) + sig s k * W.T2 (fk R) M (W.sl (fk R) G k)) (sig s k) (W.C2 (fk R) (W.sl (fk R) G k))
  let U (G : KK R → KK R → KK R → ℝ) k := W.W2 (wk R) (W.sl (fk R) G k)+sig s k*W.T2 (fk R) M (W.sl (fk R) G k)
  have P := W.ppp fi m.1 b.d.2.2 q.2.2 h1 h2 h3 (W.cc (fk R) F) (fun i j k => by
      --> i j k : ℕ  ⊢ W.cc (fk R) F j i k = -W.cc (fk R) F i j k
      rw [W.cce _ ct,W.cce _ ct]; unfold W.C2; unfold W.Ct at ct
      --> ct : Continuous fun p => F p.1 p.2.1 p.2.2
      --> ⊢ (W.P (fk R) j fun x => W.P (fk R) i fun x_1 => W.P (fk R) k fun y => F x x_1 y) = -W.P (fk R) i fun x => W.P (fk R) j fun x_1 => W.P (fk R) k fun y => F x x_1 y
      rw [W.Ps _ j i (by fun_prop)]
      --> ⊢ (W.P (fk R) i fun y => W.P (fk R) j fun x => W.P (fk R) k fun y_1 => F x y y_1) = …
      conv_lhs => enter [3,x,3,y,3,z]; rw [p1]
      --> ⊢ (W.P (fk R) i fun x => W.P (fk R) j fun y => W.P (fk R) k fun z => -F x y z) = …
      simp only [W.P,mul_neg,integral_neg])
    (fun i j k => by
      --> i j k : ℕ  ⊢ W.cc (fk R) F i j k + W.cc (fk R) F j k i + W.cc (fk R) F k i j = 0
      rw [←cr2 j k i,←cr k i j,W.cce _ ct,W.cce _ ct.r,W.cce _ ct.r.r]; unfold W.C2 W.rot; unfold W.Ct at ct
      --> ct : Continuous fun p => F p.1 p.2.1 p.2.2
      --> ⊢ (((W.P (fk R) i fun x => W.P (fk R) j fun x_1 => W.P (fk R) k fun y => F x x_1 y) + W.P (fk R) i fun x => W.P (fk R) j fun x_1 => W.P (fk R) k fun y => F x_1 y x) + W.P (fk R) i fun x => W.P (fk R) j fun x_1 => W.P (fk R) k fun y => F y x x_1) = 0
      simp (disch := fun_prop) only [←W.Pa]
      --> ⊢ (W.P (fk R) i fun x => W.P (fk R) j fun x_1 => W.P (fk R) k fun x_2 => F x x_1 x_2 + F x_1 x_2 x + F x_2 x x_1) = 0
      simp [show ∀ x y z, F x y z+F y z x+F z x y=0 from fun x y z => by linarith [p2 x y z],W.P])
    (fun e i j k c => by
      --> e : s = 1;  i j k : ℕ;  c : i < 3 ∧ j < 3 ∨ j < 3 ∧ k < 3 ∨ k < 3 ∧ i < 3  ⊢ W.cc (fk R) F i j k = 0
      have z σ i {j k} (c : j<3 ∧ k<3) : W.cc (fk R) (Fk R ψ σ) i j k=0 := by simp [W.cce _ (h.ct σ),h.z (sy e) b σ c.1 c.2,W.P]
      rcases c with c|c|c
      --> c : i < 3 ∧ j < 3
      · rw [←cr2,←r2]; /-> ⊢ W.cc (fk R) (Fk R ψ (Equiv.symm ρ)) k i j = 0 -/ exact z _ _ c
      --> c : j < 3 ∧ k < 3
      · exact z _ _ c
      --> c : k < 3 ∧ i < 3
      · rw [←cr,←r1]; /-> ⊢ W.cc (fk R) (Fk R ψ ρ) j k i = 0 -/ exact z _ _ c)
    (fun e i j k x y z => h.ccm (sy e) 1 (b.mx x) (b.mx y) (b.mx z))
    (fun e i j k x y z => self_eq_neg.1 (h.ccm (sy e) 1 (b.my x) (b.my y) (b.my z)))
    (U:=U F) (V:=U (W.rot F)) (X:=U (W.rot (W.rot F))) (T ct)
    (fun k l => by rw [←funext₂ fun i j => cr j k i]; exact T ct.r k l) (fun k l => by rw [←funext₂ fun i j => cr2 i j k]; /-> k : ℕ;  l : k < M  ⊢ W.TwoB (U (W.rot (W.rot F)) k) (sig s k) (W.cc (fk R) (W.rot (W.rot F)) k) -/ exact T ct.r.r k l)
  --> P : 0 ≤ ∑ k ∈ range M, U F k + ∑ k ∈ range M, U (W.rot F) k + ∑ k ∈ range M, U (W.rot (W.rot F)) k + W.S3 fun i j k => (dd i + dd j + dd k - EL s) * W.cc (fk R) F i j k ^ 2
  have Q := W.three (fk R) M (grk o.1) ct wki (fun i => dd i+2*ee-EL s-2*sQ s-sig s i) (sig s) (3*ee-EL s-3*sQ s) (sQ s) (bet s)
    (fun i l => by linarith [(sg i (Finset.mem_range.1 l)).2]) (by linarith [q.2.1]) (fun G g i j => by
      --> G : KK R → KK R → KK R → ℝ;  g : G ∈ [F, W.rot F, W.rot (W.rot F)];  i j : ℕ
      --> ⊢ bet s i j = dd i + 2 * ee - EL s - 2 * sQ s - sig s i + (dd j + 2 * ee - EL s - 2 * sQ s - sig s j) + (sQ s - (3 * ee - EL s - 3 * sQ s)) ∨ ∀ (x : KK R), W.C2 (fk R) (G x) i j = 0
      by_cases c : s=1 ∧ i<3 ∧ j<3
      --> c : s = 1 ∧ i < 3 ∧ j < 3
      · right; rw [←r2,←r1] at g; simp at g
        --> g : G = F ∨ G = Fk R ψ ρ ∨ G = Fk R ψ (Equiv.symm ρ)  ⊢ ∀ (x : KK R), W.C2 (fk R) (G x) i j = 0
        rcases g with rfl|rfl|rfl <;> exact h.z (sy c.1) b _ c.2.1 c.2.2
      --> c : ¬(s = 1 ∧ i < 3 ∧ j < 3)
      · left; simp only [bet,if_neg c]; /-> ⊢ dd i + dd j + ee - EL s - sig s i - sig s j + ↑0 = … -/ ring)
    (fun f c => W.pairQ (twoB o.1 ft c q.1) m.2 b1 (by omega) b2)
  have e1 i j k : dd i+2*ee-EL s-2*sQ s-sig s i+(dd j+2*ee-EL s-2*sQ s-sig s j)+(dd k+2*ee-EL s-2*sQ s-sig s k)+sig s i+sig s j+sig s k-2*(3*ee-EL s-3*sQ s)=dd i+dd j+dd k-EL s := by ring
  have e2 k : dd k+2*ee-EL s-2*sQ s-sig s k+sig s k-(3*ee-EL s-3*sQ s)-sQ s=dd k-ee := by ring
  simp only [e1,e2,W.cy,N.2.symm.trans n] at Q
  simp only [U,W.S3] at P
  linarith only [P,Q,en,l0,l1,l2]
end TB

end
theorem main : Facts → Claim (16.136264) ∧ ¬Claim (16.177141) := by
  rintro ⟨a1,a2,a3,a4,a5,o1,o2,o3,o4,ft,m,q,sg,b1,b2,fi,h1,h2,h3,u1,u2,u3,z1,z2,⟨l,r⟩,-⟩
  --> a1 : ∀ k < 5, Numerics.n2 k = 1 ∧ Numerics.i2 k 0 = k
  --> a2 : ∀ k < 3, ∀ t < Numerics.n1 k, Numerics.off (Numerics.i1 k t) 0 = 0
  --> a3 : ∀ k < 4, ∀ t < Numerics.n1 k, Numerics.off (Numerics.i1 k t) 1 = 0
  --> a4 : Numerics.n1 4 = Numerics.n1 3 ∧ Numerics.c2 4 0 = Numerics.c2 3 0 ∧ Numerics.dd 4 = Numerics.dd 3
  --> a5 : ∀ t < Numerics.n1 3, Numerics.c1 4 t = Numerics.c1 3 t ∧ Numerics.cl (Numerics.i1 4 t) = Numerics.cl (Numerics.i1 3 t) ∧ Numerics.nuc (Numerics.i1 4 t) = Numerics.nuc (Numerics.i1 3 t) ∧ Numerics.off (Numerics.i1 4 t) 0 = Numerics.off (Numerics.i1 3 t) 1 ∧ Numerics.off (Numerics.i1 4 t) 1 = Numerics.off (Numerics.i1 3 t) 0 ∧ Numerics.off (Numerics.i1 4 t) 2 = Numerics.off (Numerics.i1 3 t) 2
  --> o1 : Numerics.psd Numerics.M fun i j => ↑(if i = j then 1 else 0) - Numerics.T5 0 0 i j
  --> o2 : Numerics.psd 55 fun i j => -Numerics.T5 0 1 (Numerics.wi 0 (Numerics.M + i)) (Numerics.M + j) - if i = j then 0.5 else 0
  --> o3 : Numerics.psd 5 fun i j => -Numerics.T5 1 1 (Numerics.wi 1 (Numerics.M + 55 + i)) (Numerics.M + 55 + j) - if i = j then 0.5 else 0
  --> o4 : Numerics.psd (Numerics.M + 60) fun a b => Numerics.OB 0 a b + Numerics.OB 1 a b + if a = b then if a < Numerics.M then 0.9 + Numerics.ee - Numerics.dd a else 0 else 0
  --> ft : ∀ u < Numerics.NU, ∀ t < Numerics.gn u, 0 < Numerics.gA (Numerics.go u + t) 0 ∧ Numerics.gX (Numerics.go u + t) ^ 2 < Numerics.gA (Numerics.go u + t) 0 * Numerics.gA (Numerics.go u + t) 1
  --> m : 5 ≤ Numerics.M ∧ 0 < Numerics.NU
  --> q : ∀ s < 2, 0 < Numerics.sQ s ∧ 3 * Numerics.sQ s ≤ 3 * Numerics.ee - Numerics.EL s ∧ Numerics.EL s < Numerics.thr s
  --> sg : ∀ s < 2, ∀ i < Numerics.M, 0 < Numerics.sig s i ∧ Numerics.sig s i + 2 * Numerics.sQ s ≤ Numerics.dd i + 2 * Numerics.ee - Numerics.EL s
  --> b1 : ∀ s < 2, ∀ i < Numerics.M, ∀ j < Numerics.M, i = 0 ∧ j = 0 ∨ 0 < Numerics.bet s i j
  --> b2 : ∀ s < 2, 0 ≤ Numerics.bet s 0 0 + 2 * Numerics.tau s * Numerics.ga 0 0 0 - Numerics.tau s ^ 2 * (Numerics.GG 1 0 0 + Numerics.GT 0 0 / Numerics.sQ s + ∑ i ∈ Finset.range Numerics.M, ∑ j ∈ Finset.range Numerics.M, if i = 0 ∧ j = 0 then 0 else Numerics.ga 0 i j ^ 2 / Numerics.bet s i j)
  --> fi : ∀ s < 2, ∀ a < Numerics.ni s, Numerics.iu s a < Numerics.NU ∧ Numerics.ik s a < Numerics.M
  --> h1 : ∀ s < 2, ∀ v < Numerics.nv s, Numerics.lw s v 0 < Numerics.M ∧ Numerics.lw s v 1 < Numerics.M ∧ Numerics.lw s v 2 < Numerics.M ∧ Numerics.dd (Numerics.lw s v 0) + Numerics.dd (Numerics.lw s v 1) + Numerics.dd (Numerics.lw s v 2) < Numerics.thr s
  --> h2 : ∀ s < 2, ∀ i < Numerics.M, ∀ j < Numerics.M, ∀ k < Numerics.M, Numerics.thr s ≤ Numerics.dd i + Numerics.dd j + Numerics.dd k ∨ s = 1 ∧ (i < 3 ∧ j < 3 ∨ j < 3 ∧ k < 3 ∨ k < 3 ∧ i < 3) ∨ ∑ v ∈ Finset.range (Numerics.nv s), Numerics.look s i j k v = 1
  --> h3 : ∀ s < 2, Numerics.psd (Numerics.nv s) fun v w => (if v = w then Numerics.dd (Numerics.lw s v 0) + Numerics.dd (Numerics.lw s v 1) + Numerics.dd (Numerics.lw s v 2) - Numerics.EL s else 0) + ∑ p ∈ Finset.range 3, ∑ a ∈ Finset.range (Numerics.ni s), Numerics.TT s p a v * Numerics.YY w s p a + 1000000000000 * Numerics.Pn s (Numerics.lw s v 0) (Numerics.lw s v 1) (Numerics.lw s v 2) w
  --> u1 : ∀ s < 2, ∀ n < Numerics.un s, ∀ i < 3, ∀ j < 3, Numerics.uA s n i j = Numerics.uA s n j i
  --> u2 : ∀ s < 2, ∀ n < Numerics.un s, Numerics.psd 3 fun i j => Numerics.uA s n i j - if i = j then 1e-6 else 0
  --> u3 : ∀ s < 2, ∑ n ∈ Finset.range (Numerics.un s), ∑ p ∈ Finset.range 4, ∑ m ∈ Finset.range (Numerics.un s), ∑ q ∈ Finset.range 4, Numerics.uw s n p * Numerics.uw s m q * Numerics.UE s n p m q < 0
  --> z1 : ∀ i < 5, Numerics.n2 (Numerics.wi 0 (Numerics.M + 55 + i)) = 0
  --> z2 : ∀ i < 55, Numerics.n2 (Numerics.wi 1 (Numerics.M + i)) = 0
  --> l : 16.136264 ≤ Numerics.EL 1 - Numerics.EU 0;  r : Numerics.EU 1 - Numerics.EL 0 < 16.177141
  have key (s : ℕ) (h : s<2) : Numerics.EL s+5≤(Sys s).groundEnergy ∧ (Sys s).groundEnergy≤Numerics.EU s+5 := by
    obtain ⟨g,gs,ge⟩ := upper h (u1 s h) (u2 s h) (u3 s h)
    --> g : (Fin 3 → Space) → ℝ;  gs : (Sys s).IsState g;  ge : (Sys s).energy g ≤ Numerics.EU s + 5
    have lo : ∀ e∈(Sys s).energy '' {ψ | (Sys s).IsState ψ}, Numerics.EL s+5≤e := by
      rintro _ ⟨ψ,⟨d,c,⟨p,ps,ax,sn⟩,n⟩,rfl⟩
      --> ψ : (Fin 3 → Space) → ℝ;  d : ContDiff ℝ (↑⊤) ψ;  c : HasCompactSupport ψ
      --> n : ∫ (x : Fin 3 → Space), ψ x ^ 2 = 1;  p : (molecule 3 2 nuclei).Allowed ψ;  ps : PureSpin 2 ψ
      --> ax : HasAxialMomentum 0 ψ;  sn : HasSign (fun r => !₂[r.ofLp 0, -r.ofLp 1, r.ofLp 2]) ((-1) ^ s) ψ
      --> ⊢ Numerics.EL s + 5 ≤ (Sys s).energy ψ
      exact TB.lower ⟨a1,a2,a3,a4,a5⟩ ⟨by simpa only [FG,Nat.cast_ite,Nat.cast_one,Nat.cast_zero] using o1,o2,o3,o4,z1,z2⟩ ft m (q s h) (sg s h) (b1 s h) (b2 s h) (fi s h) (h1 s h) (h2 s h) (h3 s h) ⟨d,c,p,n⟩ ps
        (fun e => TB.od (c.exists_bound_of_continuous d.continuous) ax (by rwa [e,pow_one] at sn))
    exact ⟨le_csInf ⟨_,g,gs,rfl⟩ lo,(csInf_le ⟨_,lo⟩ ⟨g,gs,rfl⟩).trans ge⟩
  have e0 : Sys 0=reference := by simp only [Sys,reference,pow_zero]
  have e1 : Sys 1=states := by simp only [Sys,states,pow_one]
  have k0 := key 0 (by omega)
  --> k0 : Numerics.EL 0 + 5 ≤ (Sys 0).groundEnergy ∧ (Sys 0).groundEnergy ≤ Numerics.EU 0 + 5
  have k1 := key 1 (by omega)
  --> k1 : Numerics.EL 1 + 5 ≤ (Sys 1).groundEnergy ∧ (Sys 1).groundEnergy ≤ Numerics.EU 1 + 5
  rw [e0] at k0; rw [e1] at k1
  --> k0 : Numerics.EL 0 + 5 ≤ reference.groundEnergy ∧ reference.groundEnergy ≤ Numerics.EU 0 + 5
  --> k1 : Numerics.EL 1 + 5 ≤ states.groundEnergy ∧ states.groundEnergy ≤ Numerics.EU 1 + 5
  unfold Claim quantity
  --> ⊢ 16.136264 ≤ states.groundEnergy - reference.groundEnergy ∧ ¬16.177141 ≤ states.groundEnergy - reference.groundEnergy
  exact ⟨by linarith only [k0.2,k1.1,l],not_le.2 (by linarith only [k0.1,k1.2,r])⟩
```
